# AlC with bosons: bounds proved in Lean

## Problem

I want rigorous lower and upper bounds on the lowest energy, in hartree, that the following system would have if its 19 electrons were spinless bosons of the same mass and charge: AlC with its nuclei 3.747 bohr apart. The lowest energy is the infimum of the spectrum, whether or not the particles stay together. The nuclei are fixed. The Hamiltonian is the nonrelativistic Coulomb one for point charges, with no other interaction. Energies include the repulsion of the fixed nuclei. The Lean file below gives their positions in bohr, and the masses in electron masses.

## Result

The exact value is between -776.880 and -622.0146. The bounds differ by 20% of the size of the lower one.

## The claim in Lean 4

```lean
import Mathlib

open MeasureTheory

abbrev Space := EuclideanSpace ℝ (Fin 3)

/-- `N` quantum particles: their masses, their potential energy, and a condition on their wave function. -/
structure Particles (N : ℕ) where
  mass : Fin N → ℝ
  potential : (Fin N → Space) → ℝ
  Allowed : ((Fin N → Space) → ℝ) → Prop

def Particles.IsState {N : ℕ} (S : Particles N) (ψ : (Fin N → Space) → ℝ) : Prop :=
  ContDiff ℝ (⊤ : ℕ∞) ψ ∧ HasCompactSupport ψ ∧ S.Allowed ψ ∧ ∫ x, ψ x ^ 2 = 1

noncomputable def kinetic {N : ℕ} (mass : Fin N → ℝ) (ψ : (Fin N → Space) → ℝ)
    (x : Fin N → Space) : ℝ :=
  ∑ i, ∑ k, fderiv ℝ ψ x (Pi.single i (EuclideanSpace.single k 1)) ^ 2 / (2 * mass i)

noncomputable def Particles.energy {N : ℕ} (S : Particles N) (ψ : (Fin N → Space) → ℝ) : ℝ :=
  ∫ x, (kinetic S.mass ψ x + S.potential x * ψ x ^ 2)

noncomputable def Particles.groundEnergy {N : ℕ} (S : Particles N) : ℝ :=
  sInf (S.energy '' {ψ | S.IsState ψ})

/-- The Pauli principle for electrons, of which the first `up` have spin up and the rest spin down. -/
def Pauli {N : ℕ} (up : ℕ) (ψ : (Fin N → Space) → ℝ) : Prop :=
  ∀ i j : Fin N, i ≠ j → (i.val < up ↔ j.val < up) → ∀ x, ψ (x ∘ Equiv.swap i j) = -ψ x

/-- The Coulomb energy of electrons at `x`, among nuclei given as (charge, position). -/
noncomputable def coulomb {N : ℕ} (nuclei : List (ℝ × Space)) (x : Fin N → Space) : ℝ :=
  ∑ i, ((∑ j ∈ Finset.Iio i, 1 / ‖x i - x j‖) - (nuclei.map fun n => n.1 / ‖x i - n.2‖).sum)

/-- The Coulomb repulsion of the nuclei, with each pair counted once. -/
noncomputable def nuclearRepulsion : List (ℝ × Space) → ℝ
  | [] => 0
  | n :: rest => (rest.map fun m => n.1 * m.1 / ‖n.2 - m.2‖).sum + nuclearRepulsion rest

/-- `N` electrons, `up` of them with spin up, among fixed nuclei. -/
noncomputable def molecule (N up : ℕ) (nuclei : List (ℝ × Space)) : Particles N where
  mass _ := 1
  potential x := coulomb nuclei x + nuclearRepulsion nuclei
  Allowed := Pauli up

/-- The same particles, with a further condition on their wave function. -/
def Particles.restrict {N : ℕ} (S : Particles N) (P : ((Fin N → Space) → ℝ) → Prop) : Particles N :=
  { S with Allowed := fun ψ => S.Allowed ψ ∧ P ψ }

/-- The same particles, with `V` added to their potential energy. -/
def Particles.perturb {N : ℕ} (S : Particles N) (V : (Fin N → Space) → ℝ) : Particles N :=
  { S with potential := fun x => S.potential x + V x }

/-- The energy levels, by the min-max principle. They are counted from 0, with multiplicity. -/
noncomputable def Particles.level {N : ℕ} (S : Particles N) (k : ℕ) : ℝ :=
  sInf {E | ∃ ψ : Fin (k + 1) → (Fin N → Space) → ℝ, ∀ c : Fin (k + 1) → ℝ, ∑ a, c a ^ 2 = 1 →
    S.IsState (∑ a, c a • ψ a) ∧ S.energy (∑ a, c a • ψ a) ≤ E}

noncomputable def mean {N : ℕ} (f ψ : (Fin N → Space) → ℝ) : ℝ :=
  ∫ x, f x * ψ x ^ 2

/-- The value of `A` in the ground state, or its least value if there are several: the lower limit of
`A ψ` as the energy of `ψ` tends to the lowest. -/
noncomputable def Particles.groundValue {N : ℕ} (S : Particles N) (A : ((Fin N → Space) → ℝ) → ℝ) : ℝ :=
  sSup {a | ∃ ε > 0, ∀ ψ, S.IsState ψ → S.energy ψ ≤ S.groundEnergy + ε → a ≤ A ψ}

/-- Moving point charges, among any fixed nuclei. Particles with the same label are identical and have
the same spin projection. They are bosons if that label is in `bosons`, and otherwise fermions. -/
noncomputable def moving (N : ℕ) (mass charge : Fin N → ℝ) (label : Fin N → ℕ) (bosons : List ℕ)
    (fixed : List (ℝ × Space)) : Particles N where
  mass := mass
  potential x := (∑ i, ((∑ j ∈ Finset.Iio i, charge i * charge j / ‖x i - x j‖) +
    (fixed.map fun n => charge i * n.1 / ‖x i - n.2‖).sum)) + nuclearRepulsion fixed
  Allowed ψ := ∀ i j, i ≠ j → label i = label j →
    ∀ x, ψ (x ∘ Equiv.swap i j) = if label i ∈ bosons then ψ x else -ψ x

noncomputable def nuclei : List (ℝ × Space) :=
  [(13, !₂[0, 0, 1.183]), (6, !₂[0, 0, -2.564])]

noncomputable def particles : Particles 19 :=
  moving 19
    (mass := ![1, 1, 1, 1, 1, 1, 1, 1, 1, 1, 1, 1, 1, 1, 1, 1, 1, 1, 1])
    (charge := ![-1, -1, -1, -1, -1, -1, -1, -1, -1, -1, -1, -1, -1, -1, -1, -1, -1, -1, -1])
    (label := ![0, 0, 0, 0, 0, 0, 0, 0, 0, 0, 0, 0, 0, 0, 0, 0, 0, 0, 0])
    (bosons := [0]) (fixed := nuclei)

noncomputable def quantity : ℝ :=
  particles.groundEnergy

def Claim (bound : ℝ) : Prop :=
  bound ≤ quantity
```

## Numerical facts

These assertions were checked in ball arithmetic. The proof assumes them, as the proposition `Facts` about exact real numbers, with their definitions in the namespace `Numerics`. A body of `...` stands for an array in the certificate.

```python
def ee() -> Real: ...
def oa(i: Nat) -> Real: ...
def oz(i: Nat) -> Real: ...
def raw(i: Nat) -> Real: ...
def ka(i: Nat) -> Real: ...
def kc(i: Nat) -> Real: ...
def fa(i: Nat) -> Real: ...
def de(i: Nat) -> Real: ...
def uc(i: Nat, j: Nat) -> Real: ...
def ub(i: Nat, j: Nat) -> Real: ...
def um(i: Nat, j: Nat) -> Real: ...
def kb(i: Nat, j: Nat, k: Nat) -> Real: ...
def kd(i: Nat, j: Nat, k: Nat) -> Real: ...
def ov(a: Real, b: Real, d: Real) -> Real:
    return sqrt(pi/(a+b))**3*exp(-(a*b/(a+b))*d)
def JJ(p: Real, d: Real) -> Real:
    return 2*pi/p*boys(0,p*d)
nn = sum(raw(i)*raw(j)*ov(oa(i),oa(j),(oz(i)-oz(j))**2) for i in range(22) for j in range(22))
@table(22)
def oc(i: Nat) -> Real:
    return raw(i)/sqrt(nn)
def pp(i: Nat, j: Nat) -> Real:
    return oa(i)+oa(j)
def pz(i: Nat, j: Nat) -> Real:
    return (oa(i)*oz(i)+oa(j)*oz(j))/(oa(i)+oa(j))
def pk(i: Nat, j: Nat) -> Real:
    return oc(i)*oc(j)*exp(-(oa(i)*oa(j)/(oa(i)+oa(j)))*(oz(i)-oz(j))**2)
def att(z: Real) -> Real:
    return sum(pk(i,j)*JJ(pp(i,j),(pz(i,j)-z)**2) for i in range(22) for j in range(22))
def eri(p: Real, q: Real, d: Real) -> Real:
    return sqrt(pi/(p+q))**3*JJ(p*q/(p+q),d)
rep = sum(pk(i,j)*pk(k,l)*eri(pp(i,j),pp(k,l),(pz(i,j)-pz(k,l))**2) for i in range(22) for j in range(22) for k in range(22) for l in range(22))
kin = sum(oc(i)*oc(j)*oa(i)*oa(j)*100000000*(exp(-0.00000001*(oz(i)-oz(j))**2)*ov(oa(i)-0.00000001,oa(j)-0.00000001,(oz(i)-oz(j))**2)-ov(oa(i),oa(j),(oz(i)-oz(j))**2)) for i in range(22) for j in range(22))
def ww(r: Real) -> Real:
    return sum(kc(k)*ov(ka(k),ka(k),r**2) for k in range(22))
def ph(s: Nat, r: Real) -> Real:
    return sum(kc(k)*sum(kd(k,s,m)*ov(ka(k),kb(k,s,m),r**2) for m in range(10)) for k in range(22))
def zz(s: Nat) -> Real:
    return 1.183 if s==0 else -2.564
def ZZ(s: Nat) -> Real:
    return real(13) if s==0 else real(6)
def RR(s: Nat) -> Real:
    return 1.4 if s==0 else 2.347
def sg(s: Nat, j: Nat, r: Real) -> Real:
    return 1/(1+exp(ub(s,j)*(r-um(s,j))))
def uu(s: Nat, r: Real) -> Real:
    return sum(uc(s,j)*sg(s,j,r) for j in range(24))
def du(s: Nat, l: Real, h: Real) -> Real:
    return sum(uc(s,j)*ub(s,j)*sg(s,j,l)*(1-sg(s,j,h)) for j in range(24))
def dt(s: Nat) -> Real:
    return sum(uc(s,j)*ub(s,j)*sg(s,j,400) for j in range(24))
def gr(i: Nat) -> Real:
    return (real(i)/20000)**2
def DD(k: Nat) -> Real:
    return sum(kd(k,s,m)*kd(k,t,n)*ov(kb(k,s,m),kb(k,t,n),(zz(s)-zz(t))**2) for s in range(2) for m in range(10) for t in range(2) for n in range(10))
def need(s: Nat, l: Real) -> Real:
    return ee()-fa(1-s)+de(1-s)*uu(s,l)
def mm(l: Real, h: Real, v: Real) -> Real:
    return min(l*v,h*v)
def cell(s: Nat, l: Real, h: Real) -> Real:
    return uu(s,h)-ZZ(s)+mm(l,h,ph(s,h)-du(s,l,h)/2-uu(s,l)**2/2-(need(s,l) if h<RR(s) else max(need(s,l),fa(s))))
assert 0<nn
assert all(0.00000001<oa(k) and 0<raw(k) for k in range(22))
assert all(0<ka(k) and 0<=kc(k) for k in range(22))
assert all(0<kb(k,s,m) and 0<=kd(k,s,m) for k in range(22) for s in range(2) for m in range(10))
assert all(0<=uc(s,j) and 0<=ub(s,j) for s in range(2) for j in range(24))
assert all(ww(gr(i))*gr(i+2)<=1 for i in range(400000))
assert sum(kc(k)*sqrt(pi/(ka(k)+ka(k)))**3*2/ka(k) for k in range(22))<=400
assert all(0<=cell(s,gr(i),gr(i+2)) and (gr(i+2)<RR(s) or uu(s,gr(i))<=de(s)) for s in range(2) for i in range(400000))
assert all(uu(s,400)<=de(s) and max(need(s,400),fa(s))<= -dt(s)/2-uu(s,400)**2/2-ZZ(s)/400 for s in range(2))
assert show(19*(kin-13*att(1.183)-6*att(-2.564))+171*rep+78/3.747)< -622.0146
assert -776.880<=show(19*ee()-19*ww(0)/2-sum(kc(k)*DD(k) for k in range(22))/2+78/3.747)
```

The certificate's arrays, by value or by size: oa: 22; oz: 22; raw: 22; ka: 22; kc: 22; kb: 22 × 2 × 10; kd: 22 × 2 × 10; uc: 2 × 24; ub: 2 × 24; um: 2 × 24; fa = [-0.3805307315872676, -0.503221054850646]; de = [0.005149819997676776, 0.00013491816370888305]; ee = -5.80449811285003.

The calls to `show` printed:

```text
[-622.0146181915300082385064 +/- 1.31e-23]
[-776.8787330892298538784876 +/- 1.06e-23]
```

## Proof

Comments that start with `-->` or `/->` are Lean's own output: what is new in the first goal and its hypotheses before the next tactic, apart from very long entries. In them, … is a subterm that hasn't changed since that goal or hypothesis was last shown.

```lean
noncomputable section
open MeasureTheory Real Numerics Finset Filter Topology
section
variable {X : Type*} [MeasureSpace X] {f g : X → ℝ} {a b : ℝ}
structure Has (f : X → ℝ) (a : ℝ) : Prop where
 i : Integrable f
 e : ∫ x, f x = a
lemma Has.add (h : Has f a) (k : Has g b) : Has (fun x => f x+g x) (a+b) := ⟨h.i.add k.i,by rw [integral_add h.i k.i,h.e,k.e]⟩
lemma Has.sub (h : Has f a) (k : Has g b) : Has (fun x => f x-g x) (a-b) := ⟨h.i.sub k.i,by rw [integral_sub h.i k.i,h.e,k.e]⟩
lemma Has.mul (h : Has f a) (c : ℝ) : Has (fun x => c*f x) (c*a) := ⟨h.i.const_mul c,by rw [integral_const_mul,h.e]⟩
lemma Has.to (h : Has f a) (k : ∀ x,f x=g x) (l : a=b) : Has g b := by rwa [←funext k,←l]
lemma hS {I} {s : Finset I} {f : I → X → ℝ} {a : I → ℝ} (h : ∀ i∈s,Has (f i) (a i)) : Has (fun x => ∑ i∈s,f i x) (∑ i∈s,a i) := …  -- left out, as it's much like another proof
lemma hR {n : ℕ} {f : ℕ → X → ℝ} {a : ℕ → ℝ} (h : ∀ i<n,Has (f i) (a i)) : Has (fun x => ∑ i∈range n,f i x) (∑ i∈range n,a i) := hS fun i k => h i (mem_range.1 k)
end
macro "sc" : tactic => `(tactic| repeat (refine Finset.sum_congr rfl (fun _ _ => ?_)))
lemma fub {X Y} [MeasurableSpace X] [MeasureSpace Y] [SFinite (volume : Measure Y)] {μ : Measure X} {f : X×Y → ℝ} {g : X → ℝ} (m : Measurable f) (p : ∀ x,0≤f x) (h : ∀ x,Has (fun y => f (x,y)) (g x)) (i : Integrable g μ) : Integrable f (μ.prod volume) := by
 refine (integrable_prod_iff m.aestronglyMeasurable).2 ⟨.of_forall fun x => (h x).i,?_⟩
 --> ⊢ Integrable (fun x => ∫ (y : Y), ‖f (x, y)‖) μ
 simpa only [norm_of_nonneg (p _),(h _).e] using i
def G (a : ℝ) (A x : Space) := exp (-a*‖x-A‖^2)
lemma Gp (a A x) : 0<G a A x := exp_pos _
lemma GG {a b : ℝ} (h : 0<a+b) (A B x) : G a A x*G b B x=exp (-(a*b/(a+b))*‖A-B‖^2)*G (a+b) ((a+b)⁻¹•(a•A+b•B)) x := …  -- left out, as it's much like another proof
lemma hO {a b : ℝ} (h : 0<a+b) (A B) : Has (fun x => G a A x*G b B x) (ov a b (‖A-B‖^2)) := by
 have e : ∫ x,G a A x*G b B x=ov a b (‖A-B‖^2) := by
  simp only [GG h,integral_const_mul]
  --> ⊢ rexp (-(a * b / (a + b)) * ‖A - B‖ ^ 2) * ∫ (a_1 : Space), G (a + b) ((a + b)⁻¹ • (a • A + b • B)) a_1 = ov a b (‖A - B‖ ^ 2)
  unfold G ov
  --> ⊢ … * ∫ (a_1 : Space), rexp (-(a + b) * ‖a_1 - (a + b)⁻¹ • (a • A + b • B)‖ ^ 2) = √(π / (a + b)) ^ 3 * rexp (-(a * b / (a + b)) * ‖A - B‖ ^ 2)
  rw [integral_sub_right_eq_self (fun x : Space => exp (-(a+b)*‖x‖^2)),GaussianFourier.integral_rexp_neg_mul_sq_norm h,mul_comm,sqrt_eq_rpow,←rpow_natCast _ 3,←rpow_mul (by positivity)]
  --> ⊢ (π / (a + b)) ^ (↑(Module.finrank ℝ Space) / 2) * … = (π / (a + b)) ^ (1 / 2 * ↑3) * …
  norm_num
 exact ⟨.of_integral_ne_zero (by rw [e,ov];positivity),e⟩
lemma jint {p : ℝ} (h : 0<p) (d) : ∫ t in Set.Ioi (0:ℝ),ov p (t^2) d=√π/2*JJ p d := …  -- left out, as it's proved elsewhere
lemma coul {X} [MeasureSpace X] [SFinite (volume : Measure X)] {f r : X → ℝ} {p d K : ℝ} (hp : 0<p) (hK : 0<K) (mf : Measurable f) (mr : Measurable r) (pf : ∀ x,0≤f x) (pr : ∀ x,0≤r x) (h : ∀ t : ℝ,Has (fun x => f x*exp (-t^2*r x^2)) (K*ov p (t^2) d)) : Has (fun x => f x/r x) (K*JJ p d) := by
 have b : 0<boys 0 (p*d) := by
  unfold boys
  exact intervalIntegral.intervalIntegral_pos_of_pos (Continuous.intervalIntegrable (by fun_prop) _ _) (fun x => by simp [exp_pos]) one_pos
 have i : Integrable (fun t : ℝ => ov p (t^2) d) (volume.restrict (Set.Ioi 0)) := .of_integral_ne_zero (by rw [jint hp,JJ];/-> ⊢ √π / 2 * (2 * π / p * boys 0 (p * d)) ≠ 0 -/ positivity)
 have I := fub (f:=fun z : ℝ×X => f z.2*exp (-z.1^2*r z.2^2)) (by fun_prop) (fun z => mul_nonneg (pf _) (exp_pos _).le) h (i.const_mul K)
 --> I : Integrable (fun z => f z.2 * rexp (-z.1 ^ 2 * r z.2 ^ 2)) ((volume.restrict (Set.Ioi 0)).prod volume)
 have H := Has.mk I.integral_prod_right ((integral_prod_symm _ I).symm.trans (integral_prod _ I))
 --> H : Has (fun y => ∫ (x : ℝ) in Set.Ioi 0, f (x, y).2 * rexp (-(x, y).1 ^ 2 * r (x, y).2 ^ 2) ∂volume) (∫ (x : ℝ) in Set.Ioi 0, ∫ (y : X), f (x, y).2 * rexp (-(x, y).1 ^ 2 * r (x, y).2 ^ 2) ∂volume)
 refine (H.mul (2/√π)).to (fun x => ?_) ?_
 --> x : X
 --> ⊢ 2 / √π * ∫ (x_1 : ℝ) in Set.Ioi 0, f (x_1, x).2 * rexp (-(x_1, x).1 ^ 2 * r (x_1, x).2 ^ 2) ∂volume = f x / r x
 · simp only [show ∀ t : ℝ,-t^2*r x^2= -(r x^2)*t^2 from fun t => by ring]
   --> ⊢ 2 / √π * ∫ (x_1 : ℝ) in Set.Ioi 0, f x * rexp (-r x ^ 2 * x_1 ^ 2) ∂volume = f x / r x
   rw [integral_const_mul,integral_gaussian_Ioi,sqrt_div pi_pos.le,sqrt_sq (pr x)];/-> ⊢ 2 / √π * (f x * (√π / r x / 2)) = f x / r x -/ field_simp
 --> ⊢ 2 / √π * ∫ (x : ℝ) in Set.Ioi 0, ∫ (y : X), f (x, y).2 * rexp (-(x, y).1 ^ 2 * r (x, y).2 ^ 2) ∂volume = K * JJ p d
 · simp only [(h _).e,integral_const_mul,jint hp];/-> ⊢ 2 / √π * (K * (√π / 2 * JJ p d)) = K * JJ p d -/ field_simp
lemma hJ {p : ℝ} (h : 0<p) (A B) : Has (fun x => G p A x/‖x-B‖) (JJ p (‖A-B‖^2)) := by
 rw [←one_mul (JJ _ _)]
 --> ⊢ Has (fun x => G p A x / ‖x - B‖) (1 * JJ p (‖A - B‖ ^ 2))
 exact coul h one_pos (by unfold G;fun_prop) (by fun_prop) (fun _ => (Gp ..).le) (fun _ => norm_nonneg _) fun t => (hO (b:=t^2) (by positivity) A B).to (fun _ => rfl) (one_mul _).symm
lemma hE {p q : ℝ} (h : 0<p) (k : 0<q) (A B) : Has (fun x : Space×Space => G p A x.1*G q B x.2/‖x.2-x.1‖) (eri p q (‖A-B‖^2)) := by
 unfold eri
 --> ⊢ Has (fun x => G p A x.1 * G q B x.2 / ‖x.2 - x.1‖) (√(π / (p + q)) ^ 3 * JJ (p * q / (p + q)) (‖A - B‖ ^ 2))
 refine coul (by positivity) (by positivity) (by unfold G;fun_prop) (by fun_prop) (fun _ => by unfold G;positivity) (fun _ => norm_nonneg _) fun t => ?_
 --> t : ℝ
 --> ⊢ Has (fun x => G p A x.1 * G q B x.2 * rexp (-t ^ 2 * ‖x.2 - x.1‖ ^ 2)) (√(π / (p + q)) ^ 3 * ov (p * q / (p + q)) (t ^ 2) (‖A - B‖ ^ 2))
 have a (x) := (hO (a:=q) (b:=t^2) (by positivity) B x).mul (G p A x)
 --> a : ∀ (x : Space), Has (fun x_1 => G p A x * (G q B x_1 * G (t ^ 2) x x_1)) (G p A x * ov q (t ^ 2) (‖B - x‖ ^ 2))
 have b : Has (fun x => G p A x*ov q (t^2) (‖B-x‖^2)) _ := ((hO (a:=p) (b:=q*t^2/(q+t^2)) (by positivity) A B).mul (√(π/(q+t^2))^3)).to (fun x => by simp only [ov,G,norm_sub_rev B];ring) rfl
 --> b : Has (fun x => G p A x * ov q (t ^ 2) (‖B - x‖ ^ 2)) (√(π / (q + t ^ 2)) ^ 3 * ov p (q * t ^ 2 / (q + t ^ 2)) (‖A - B‖ ^ 2))
 have I := fub (f:=fun x : Space×Space => G p A x.1*(G q B x.2*G (t^2) x.1 x.2)) (by unfold G;fun_prop) (fun _ => by unfold G;positivity) a b.i
 --> I : Integrable (fun x => G p A x.1 * (G q B x.2 * G (t ^ 2) x.1 x.2)) (volume.prod volume)
 refine (Has.mk I (integral_prod _ I)).to (fun x => (mul_assoc ..).symm) ?_
 --> ⊢ ∫ (x : Space) (y : Space), G p A (x, y).1 * (G q B (x, y).2 * G (t ^ 2) (x, y).1 (x, y).2) = √(π / (p + q)) ^ 3 * …
 simp only [(a _).e,b.e]
 --> ⊢ √(π / (q + t ^ 2)) ^ 3 * ov p (q * t ^ 2 / (q + t ^ 2)) (‖A - B‖ ^ 2) = …
 simp only [ov,←mul_assoc,←mul_pow]
 --> ⊢ (√(π / (q + t ^ 2)) * √(π / (p + q * t ^ 2 / (q + t ^ 2)))) ^ 3 * rexp (-(p * (q * t ^ 2 / (q + t ^ 2)) / (p + q * t ^ 2 / (q + t ^ 2))) * ‖A - B‖ ^ 2) = (√(π / (p + q)) * √(π / (p * q / (p + q) + t ^ 2))) ^ 3 * rexp (-(p * q / (p + q) * t ^ 2 / (p * q / (p + q) + t ^ 2)) * ‖A - B‖ ^ 2)
 rw [←sqrt_mul (by positivity),←sqrt_mul (by positivity)]
 --> ⊢ √(π / (q + t ^ 2) * (π / (p + q * t ^ 2 / (q + t ^ 2)))) ^ 3 * … = √(π / (p + q) * (π / (p * q / (p + q) + t ^ 2))) ^ 3 * …
 congr 3 <;> field_simp <;> ring
def ax (z : ℝ) : Space := !₂[0,0,z]
lemma axd (a b) : ‖ax a-ax b‖^2=(a-b)^2 := by simp [ax,EuclideanSpace.real_norm_sq_eq,Fin.sum_univ_three]
def bas (i x) := oc i*G (oa i) (ax (oz i)) x
def orb (x) := ∑ i∈range 22,bas i x
@[fun_prop] lemma nsq {n} (A : Space) : ContDiff ℝ n (fun x : Space => ‖x-A‖^2) := (contDiff_id.sub contDiff_const).norm_sq ℝ
@[fun_prop] lemma orbs {n} : ContDiff ℝ n orb := ContDiff.sum fun _ _ => contDiff_const.mul (contDiff_const.mul (nsq _)).exp
@[fun_prop] lemma orbc : Continuous orb := (orbs (n:=0)).continuous
abbrev Cf := Fin 19 → Space
def ek (k : Fin 3) : Space := EuclideanSpace.single k 1
def dd (f : Cf → ℝ) (i : Fin 19) (k) (x) := fderiv ℝ f x (Pi.single i (ek k))
lemma dn (A x : Space) (k) : HasDerivAt (fun t : ℝ => ‖x+t•ek k-A‖^2) (2*(x-A) k) 0 := by
 refine ((((hasDerivAt_id' (0:ℝ)).smul_const (ek k)).const_add x).sub_const A).norm_sq.congr_deriv ?_
 --> ⊢ 2 * inner ℝ (x + 0 • ek k - A) (1 • ek k) = 2 * (x - A).ofLp k
 simp [ek,EuclideanSpace.inner_single_right]
def dor (k : Fin 3) (x : Space) := ∑ i∈range 22,-2*oa i*(x-ax (oz i)) k*bas i x
lemma dorb (x k) : HasDerivAt (fun t : ℝ => orb (x+t•ek k)) (dor k x) 0 := by
 refine HasDerivAt.fun_sum fun i _ => ((((dn (ax (oz i)) x k).const_mul (-oa i)).exp).const_mul (oc i)).congr_deriv ?_
 --> i : ℕ;  x✝ : i ∈ range 22
 --> ⊢ oc i * (rexp (-oa i * ‖x + 0 • ek k - ax (oz i)‖ ^ 2) * (-oa i * (2 * (x - ax (oz i)).ofLp k))) = -2 * oa i * (x - ax (oz i)).ofLp k * bas i x
 simp [bas,G];/-> ⊢ oc i * (rexp (-(oa i * ‖x - ax (oz i)‖ ^ 2)) * (oa i * (2 * (x.ofLp k - (ax (oz i)).ofLp k)))) = 2 * oa i * (x.ofLp k - (ax (oz i)).ofLp k) * (oc i * rexp (-(oa i * ‖x - ax (oz i)‖ ^ 2))) -/ ring
def Ps (x : Cf) := ∏ i,orb (x i)
@[fun_prop] lemma Pss {n} : ContDiff ℝ n Ps := contDiff_prod fun i _ => by fun_prop
lemma dPs (i k x) : dd Ps i k x=dor k (x i)*∏ j : Fin 18,orb (x (i.succAbove j)) := by
 refine HasDerivAt.unique (((Pss (n:=1)).differentiable one_ne_zero x).hasFDerivAt.hasLineDerivAt _) ?_
 --> ⊢ HasDerivAt (fun t => Ps (x + t • Pi.single i (ek k))) (dor k (x i) * ∏ j, orb (x (i.succAbove j))) 0
 refine ((dorb (x i) k).mul_const _).congr_of_eventuallyEq (.of_forall fun t => ?_)
 --> t : ℝ  ⊢ … t = (fun y => orb (x i + y • ek k) * ∏ j, orb (x (i.succAbove j))) t
 simp [Ps,Fin.prod_univ_succAbove _ i]
lemma AB : ‖ax 1.183-ax (-2.564)‖=3.747 := by rw [←sq_eq_sq₀ (norm_nonneg _) (by norm_num),axd];norm_num
def Re (x : Cf) := ∑ i,∑ j∈Iio i,1/‖x i-x j‖
def At (x : Cf) := ∑ i,(13/‖x i-ax 1.183‖+6/‖x i-ax (-2.564)‖)
def Ki (f : Cf → ℝ) (x) := ∑ i,∑ k,dd f i k x^2/2
lemma en (f) : particles.energy f=∫ x,Ki f x+(Re x-At x+78/3.747)*f x^2 := by
 have m (i) : particles.mass i=1 := by fin_cases i <;> rfl
 have c (i : Fin 19) : (![-1,-1,-1,-1,-1,-1,-1,-1,-1,-1,-1,-1,-1,-1,-1,-1,-1,-1,-1] i:ℝ)= -1 := by fin_cases i <;> rfl
 have n : nuclei=[(13,ax 1.183),(6,ax (-2.564))] := rfl
 unfold Particles.energy
 --> ⊢ ∫ (x : Fin 19 → Space), kinetic particles.mass f x + particles.potential x * f x ^ 2 = …
 congr 1;funext x;congr 1
 --> x : Fin 19 → Space  ⊢ kinetic particles.mass f x = Ki f x
 · simp only [kinetic,m,mul_one,Ki,dd,ek]
 --> x : Fin 19 → Space  ⊢ particles.potential x * f x ^ 2 = (Re x - At x + 78 / 3.747) * f x ^ 2
 congr 1
 --> ⊢ particles.potential x = Re x - At x + 78 / 3.747
 simp only [particles,moving,c,n,Re,At,←sum_sub_distrib]
 --> ⊢ ∑ x_1, (∑ x_2 < x_1, -1 * -1 / ‖x x_1 - x x_2‖ + (List.map (fun n => -1 * n.1 / ‖x x_1 - n.2‖) [(13, ax 1.183), (6, ax (-2.564))]).sum) + nuclearRepulsion [(13, ax 1.183), (6, ax (-2.564))] = ∑ x_1, (∑ j < x_1, 1 / ‖x x_1 - x j‖ - (13 / ‖x x_1 - ax 1.183‖ + 6 / ‖x x_1 - ax (-2.564)‖)) + 78 / 3.747
 congr 1
 --> ⊢ ∑ x_1, (∑ x_2 < x_1, -1 * -1 / ‖x x_1 - x x_2‖ + (List.map (fun n => -1 * n.1 / ‖x x_1 - n.2‖) [(13, ax 1.183), (6, ax (-2.564))]).sum) = ∑ x_1, (∑ j < x_1, 1 / ‖x x_1 - x j‖ - (13 / ‖x x_1 - ax 1.183‖ + 6 / ‖x x_1 - ax (-2.564)‖))
 · sc;simp;/-> x✝¹ : Fin 19;  x✝ : x✝¹ ∈ univ  ⊢ ∑ x_1 < x✝¹, ‖x x✝¹ - x x_1‖⁻¹ + (-13 / ‖x x✝¹ - ax 1.183‖ + -6 / ‖x x✝¹ - ax (-2.564)‖) = ∑ x_1 < x✝¹, ‖x x✝¹ - x x_1‖⁻¹ - (13 / ‖x x✝¹ - ax 1.183‖ + 6 / ‖x x✝¹ - ax (-2.564)‖) -/ ring
 --> ⊢ nuclearRepulsion [(13, ax 1.183), (6, ax (-2.564))] = 78 / 3.747
 · simp [nuclearRepulsion,AB];/-> ⊢ 13 * 6 / 3.747 = 78 / 3.747 -/ norm_num
lemma iIndepFun_aux (m : Measure Space) [IsProbabilityMeasure m] : ProbabilityTheory.iIndepFun (fun i (x : Cf) => x i) (Measure.pi fun _ => m) := ProbabilityTheory.iIndepFun_pi (X:=fun _ => id) fun _ => aemeasurable_id
def mu : Measure Space := volume.withDensity fun x => ENNReal.ofReal (orb x^2)
lemma wd {X} [MeasureSpace X] {w : X → ℝ} (m : Measurable w) (f : X → ℝ) (v) : Has (fun x => f x*w x^2) v ↔ Integrable f (volume.withDensity fun x => .ofReal (w x^2)) ∧ ∫ x,f x ∂(volume.withDensity fun x => .ofReal (w x^2))=v := by
 rw [integrable_withDensity_iff (by fun_prop) (by simp),integral_withDensity_eq_integral_toReal_smul (by fun_prop) (by simp)]
 --> ⊢ Has (fun x => f x * w x ^ 2) v ↔ Integrable (fun x => f x * (ENNReal.ofReal (w x ^ 2)).toReal) volume ∧ ∫ (x : X), (ENNReal.ofReal (w x ^ 2)).toReal • f x = v
 simp only [ENNReal.toReal_ofReal (sq_nonneg _),smul_eq_mul,mul_comm (w _^2)]
 --> ⊢ Has (fun x => f x * w x ^ 2) v ↔ Integrable (fun x => f x * w x ^ 2) volume ∧ ∫ (x : X), f x * w x ^ 2 = v
 exact ⟨fun h => ⟨h.1,h.2⟩,fun h => ⟨h.1,h.2⟩⟩
lemma tr {X} [MeasureSpace X] {w f : X → ℝ} {T : Cf → X} {v} (m : Measurable w) (p : MeasurePreserving T (volume.withDensity fun x => .ofReal (Ps x^2)) (volume.withDensity fun x => .ofReal (w x^2))) (h : Has (fun x => f x*w x^2) v) : Has (fun x => f (T x)*Ps x^2) v := by
 obtain ⟨a,b⟩ := (wd m _ _).1 h
 --> a : Integrable f (volume.withDensity fun x => ENNReal.ofReal (w x ^ 2))
 --> b : (∫ (x : X), f x ∂volume.withDensity fun x => ENNReal.ofReal (w x ^ 2)) = v
 refine (wd (Pss (n:=0)).continuous.measurable _ _).2 ⟨p.integrable_comp_of_integrable a,?_⟩
 --> ⊢ (∫ (x : Cf), f (T x) ∂volume.withDensity fun x => ENNReal.ofReal (Ps x ^ 2)) = v
 rw [←p.map_eq] at a b
 --> a : Integrable f (Measure.map T (volume.withDensity fun x => ENNReal.ofReal (Ps x ^ 2)))
 --> b : ∫ (x : X), f x ∂Measure.map T (volume.withDensity fun x => ENNReal.ofReal (Ps x ^ 2)) = v
 rwa [integral_map p.aemeasurable a.1] at b
section
variable (F : Facts)
include F
lemma oap (i) (h : i<22) : 0<oa i := by linarith [(F.2.1 i h).1]
lemma bp (i) (h : i<22) (x) : 0<bas i x := mul_pos (div_pos (F.2.1 i h).2 (sqrt_pos.2 F.1)) (Gp ..)
lemma orp (x) : 0<orb x := sum_pos (fun i h => bp F i (mem_range.1 h) x) (by simp)
lemma ppp (i j) (h : i<22) (k : j<22) : 0<oa i+oa j := add_pos (oap F i h) (oap F j k)
lemma on1 : Has (fun x => orb x^2) 1 := by
 refine ((hR fun i h => hR fun j k => (hO (ppp F i j h k) (ax (oz i)) (ax (oz j))).mul (raw i*raw j)).mul (√nn^2)⁻¹).to (fun x => ?_) ?_
 --> x : Space
 --> ⊢ (√nn ^ 2)⁻¹ * ∑ i ∈ range 22, ∑ i_1 ∈ range 22, raw i * raw i_1 * (G (oa i) (ax (oz i)) x * G (oa i_1) (ax (oz i_1)) x) = orb x ^ 2
 · rw [sq (orb x),orb,sum_mul_sum];simp only [mul_sum,bas,oc];sc;/-> x✝³ : ℕ;  x✝² : x✝³ ∈ range 22;  x✝¹ : ℕ;  x✝ : x✝¹ ∈ range 22  ⊢ (√nn ^ 2)⁻¹ * (raw x✝³ * raw x✝¹ * (G (oa x✝³) (ax (oz x✝³)) x * G (oa x✝¹) (ax (oz x✝¹)) x)) = raw x✝³ / √nn * G (oa x✝³) (ax (oz x✝³)) x * (raw x✝¹ / √nn * G (oa x✝¹) (ax (oz x✝¹)) x) -/ ring
 --> ⊢ (√nn ^ 2)⁻¹ * ∑ i ∈ range 22, ∑ i_1 ∈ range 22, raw i * raw i_1 * ov (oa i) (oa i_1) (‖ax (oz i) - ax (oz i_1)‖ ^ 2) = 1
 · simp only [axd,sq_sqrt F.1.le];/-> ⊢ nn⁻¹ * ∑ x ∈ range 22, ∑ x_1 ∈ range 22, raw x * raw x_1 * ov (oa x) (oa x_1) ((oz x - oz x_1) ^ 2) = 1 -/ exact inv_mul_cancel₀ F.1.ne'
lemma rho (x) : orb x^2=∑ i∈range 22,∑ j∈range 22,pk i j*G (oa i+oa j) (ax (pz i j)) x := by
 rw [sq,orb,sum_mul_sum]
 --> ⊢ ∑ i ∈ range 22, ∑ j ∈ range 22, bas i x * bas j x = …
 refine sum_congr rfl fun i h => sum_congr rfl fun j k => ?_
 --> i : ℕ;  h : i ∈ range 22;  j : ℕ;  k : j ∈ range 22
 --> ⊢ bas i x * bas j x = pk i j * G (oa i + oa j) (ax (pz i j)) x
 rw [bas,bas,mul_mul_mul_comm,GG (ppp F i j (mem_range.1 h) (mem_range.1 k)),axd,←mul_assoc]
 --> ⊢ oc i * oc j * rexp (-(oa i * oa j / (oa i + oa j)) * (oz i - oz j) ^ 2) * G (oa i + oa j) ((oa i + oa j)⁻¹ • (oa i • ax (oz i) + oa j • ax (oz j))) x = …
 congr 2;ext l;fin_cases l <;> simp [ax,pz];/-> ⊢ (oa i + oa j)⁻¹ * (oa i * oz i) + (oa i + oa j)⁻¹ * (oa j * oz j) = (oa i * oz i + oa j * oz j) / (oa i + oa j) -/ ring
lemma oat (z) : Has (fun x => 1/‖x-ax z‖*orb x^2) (att z) := by
 refine (hR fun i h => hR fun j k => (hJ (ppp F i j h k) (ax (pz i j)) (ax z)).mul (pk i j)).to (fun x => ?_) (by simp only [axd,att,pp])
 --> x : Space
 --> ⊢ ∑ i ∈ range 22, ∑ i_1 ∈ range 22, pk i i_1 * (G (oa i + oa i_1) (ax (pz i i_1)) x / ‖x - ax z‖) = 1 / ‖x - ax z‖ * orb x ^ 2
 simp only [rho F,mul_sum];sc;/-> x✝³ : ℕ;  x✝² : x✝³ ∈ range 22;  x✝¹ : ℕ;  x✝ : x✝¹ ∈ range 22  ⊢ pk x✝³ x✝¹ * (G (oa x✝³ + oa x✝¹) (ax (pz x✝³ x✝¹)) x / ‖x - ax z‖) = 1 / ‖x - ax z‖ * (pk x✝³ x✝¹ * G (oa x✝³ + oa x✝¹) (ax (pz x✝³ x✝¹)) x) -/ ring
lemma ore : Has (fun x : Space×Space => 1/‖x.2-x.1‖*(orb x.1*orb x.2)^2) rep := by
 refine (hR fun i h => hR fun j k => hR fun a b => hR fun c d => (hE (ppp F i j h k) (ppp F a c b d) (ax (pz i j)) (ax (pz a c))).mul (pk i j*pk a c)).to (fun x => ?_) (by simp only [axd,rep,pp])
 --> x : Space × Space
 --> ⊢ ∑ i ∈ range 22, ∑ i_1 ∈ range 22, ∑ i_2 ∈ range 22, ∑ i_3 ∈ range 22, pk i i_1 * pk i_2 i_3 * (G (oa i + oa i_1) (ax (pz i i_1)) x.1 * G (oa i_2 + oa i_3) (ax (pz i_2 i_3)) x.2 / ‖x.2 - x.1‖) = …
 rw [mul_pow,rho F x.1];simp only [sum_mul];simp only [rho F,mul_sum];sc;/-> x✝⁷ : ℕ;  x✝⁶ : x✝⁷ ∈ range 22;  x✝⁵ : ℕ;  x✝⁴ : x✝⁵ ∈ range 22;  x✝³ : ℕ;  x✝² : x✝³ ∈ range 22;  x✝¹ : ℕ;  x✝ : x✝¹ ∈ range 22  ⊢ pk x✝⁷ x✝⁵ * pk x✝³ x✝¹ * (G (oa x✝⁷ + oa x✝⁵) (ax (pz x✝⁷ x✝⁵)) x.1 * G (oa x✝³ + oa x✝¹) (ax (pz x✝³ x✝¹)) x.2 / ‖x.2 - x.1‖) = 1 / ‖x.2 - x.1‖ * (pk x✝⁷ x✝⁵ * G (oa x✝⁷ + oa x✝⁵) (ax (pz x✝⁷ x✝⁵)) x.1 * (pk x✝³ x✝¹ * G (oa x✝³ + oa x✝¹) (ax (pz x✝³ x✝¹)) x.2)) -/ ring
lemma oki : ∃ v≤kin,Has (fun x => ∑ k,dor k x^2/2) v := by
 obtain ⟨g,H,l⟩ : ∃ g,Has g kin ∧ ∀ x,∑ k,dor k x^2/2≤g x := by
  refine ⟨_,(hR fun i h => hR fun j k => (((hO (a:=oa i-0.00000001) (b:=oa j-0.00000001) (by linarith [(F.2.1 i h).1,(F.2.1 j k).1]) (ax (oz i)) (ax (oz j))).mul (exp (-0.00000001*(oz i-oz j)^2))).sub (hO (ppp F i j h k) (ax (oz i)) (ax (oz j)))).mul (oc i*oc j*oa i*oa j*100000000)).to (fun _ => rfl) (by simp only [axd,kin]),fun x => ?_⟩
  --> x : Space
  --> ⊢ ∑ k, dor k x ^ 2 / 2 ≤ ∑ i ∈ range 22, ∑ i_1 ∈ range 22, oc i * oc i_1 * oa i * oa i_1 * 100000000 * (rexp (-1e-8 * (oz i - oz i_1) ^ 2) * (G (oa i - 1e-8) (ax (oz i)) x * G (oa i_1 - 1e-8) (ax (oz i_1)) x) - G (oa i) (ax (oz i)) x * G (oa i_1) (ax (oz i_1)) x)
  simp only [sq (dor _ _)];simp only [dor,sum_mul_sum,sum_div]
  --> ⊢ ∑ x_1, ∑ x_2 ∈ range 22, ∑ i ∈ range 22, -2 * oa x_2 * (x - ax (oz x_2)).ofLp x_1 * bas x_2 x * (-2 * oa i * (x - ax (oz i)).ofLp x_1 * bas i x) / 2 ≤ …
  rw [sum_comm];refine sum_le_sum fun i h => ?_
  --> i : ℕ;  h : i ∈ range 22
  --> ⊢ ∑ x_1, ∑ i_1 ∈ range 22, … * bas i x * (-2 * oa i_1 * (x - ax (oz i_1)).ofLp x_1 * bas i_1 x) / 2 ≤ …
  rw [sum_comm];refine sum_le_sum fun j k => ?_
  --> j : ℕ;  k : j ∈ range 22
  --> ⊢ ∑ x_1, … * (-2 * oa j * (x - ax (oz j)).ofLp x_1 * bas j x) / 2 ≤ oc i * oc j * oa i * oa j * 100000000 * (rexp (-1e-8 * (oz i - oz j) ^ 2) * (G (oa i - 1e-8) (ax (oz i)) x * G (oa j - 1e-8) (ax (oz j)) x) - G (oa i) (ax (oz i)) x * G (oa j) (ax (oz j)) x)
  rw [mem_range] at h k
  --> h : i < 22;  k : j < 22
  let t := 0.00000002*∑ k,(x-ax (oz i)) k*(x-ax (oz j)) k
  have e : exp (-0.00000001*(oz i-oz j)^2)*(G (oa i-0.00000001) (ax (oz i)) x*G (oa j-0.00000001) (ax (oz j)) x)=exp t*(G (oa i) (ax (oz i)) x*G (oa j) (ax (oz j)) x) := by
   simp only [G,←exp_add,t,EuclideanSpace.real_norm_sq_eq,Fin.sum_univ_three];congr 1;simp [ax];/-> ⊢ -(1e-8 * (oz i - oz j) ^ 2) + ((1e-8 - oa i) * (x.ofLp 0 ^ 2 + x.ofLp 1 ^ 2 + (x.ofLp 2 - oz i) ^ 2) + (1e-8 - oa j) * (x.ofLp 0 ^ 2 + x.ofLp 1 ^ 2 + (x.ofLp 2 - oz j) ^ 2)) = 2e-8 * (x.ofLp 0 * x.ofLp 0 + x.ofLp 1 * x.ofLp 1 + (x.ofLp 2 - oz i) * (x.ofLp 2 - oz j)) + (-(oa i * (x.ofLp 0 ^ 2 + x.ofLp 1 ^ 2 + (x.ofLp 2 - oz i) ^ 2)) + -(oa j * (x.ofLp 0 ^ 2 + x.ofLp 1 ^ 2 + (x.ofLp 2 - oz j) ^ 2))) -/ ring
  have := mul_le_mul_of_nonneg_left (add_one_le_exp t) (mul_pos (mul_pos (oap F i h) (oap F j k)) (mul_pos (bp F i h x) (bp F j k x))).le
  --> this : oa i * oa j * (bas i x * bas j x) * (t + 1) ≤ oa i * oa j * (bas i x * bas j x) * rexp t
  rw [e];generalize exp t=E at this ⊢
  --> E : ℝ;  this : oa i * oa j * (bas i x * bas j x) * (t + 1) ≤ oa i * oa j * (bas i x * bas j x) * E
  --> ⊢ … ≤ … * (E * (G (oa i) (ax (oz i)) x * G (oa j) (ax (oz j)) x) - …)
  simp only [t,bas,Fin.sum_univ_three] at this ⊢;/-> this : oa i * oa j * (oc i * G (oa i) (ax (oz i)) x * (oc j * G (oa j) (ax (oz j)) x)) * (2e-8 * ((x - ax (oz i)).ofLp 0 * (x - ax (oz j)).ofLp 0 + (x - ax (oz i)).ofLp 1 * (x - ax (oz j)).ofLp 1 + (x - ax (oz i)).ofLp 2 * (x - ax (oz j)).ofLp 2) + 1) ≤ oa i * oa j * (oc i * G (oa i) (ax (oz i)) x * (oc j * G (oa j) (ax (oz j)) x)) * E  ⊢ (long) -/ linarith
 have I : Integrable (fun x => ∑ k,dor k x^2/2) := H.i.mono' (Continuous.aestronglyMeasurable (by unfold dor bas G;fun_prop)) (.of_forall fun x => by rw [norm_of_nonneg (by positivity)];/-> x : Space  ⊢ ∑ k, dor k x ^ 2 / 2 ≤ g x -/ exact l x)
 exact ⟨_,(integral_mono I H.i l).trans H.e.le,I,rfl⟩
lemma prob : IsProbabilityMeasure mu := ⟨by rw [mu,withDensity_apply _ .univ,Measure.restrict_univ,←ofReal_integral_eq_lintegral_ofReal (on1 F).i (.of_forall fun _ => sq_nonneg _),(on1 F).e];/-> ⊢ ENNReal.ofReal 1 = 1 -/ simp⟩
lemma Pn : Has (fun x => Ps x^2) 1 := by
 simp only [Ps,←prod_pow]
 --> ⊢ Has (fun x => ∏ x_1, orb (x x_1) ^ 2) 1
 exact ⟨Integrable.fintype_prod fun _ => (on1 F).i,by rw [integral_fintype_prod_volume_eq_prod (fun _ x => orb x^2)];/-> ⊢ ∏ i, ∫ (x : Space), orb x ^ 2 = 1 -/ simp [(on1 F).e]⟩
lemma pim : Measure.pi (fun _ : Fin 19 => mu)=volume.withDensity fun x => .ofReal (Ps x^2) := by
 have := prob F
 --> this : IsProbabilityMeasure mu
 refine Measure.pi_eq fun s h => ?_
 --> s : Fin 19 → Set Space;  h : ∀ (i : Fin 19), MeasurableSet (s i)
 --> ⊢ (volume.withDensity fun x => ENNReal.ofReal (Ps x ^ 2)) (Set.univ.pi s) = ∏ i, mu (s i)
 rw [withDensity_apply _ (.univ_pi h),←ofReal_integral_eq_lintegral_ofReal (Pn F).i.restrict (.of_forall fun _ => sq_nonneg _),volume_pi,Measure.restrict_pi_pi]
 --> ⊢ ENNReal.ofReal (∫ (x : Cf), Ps x ^ 2 ∂Measure.pi fun i => volume.restrict (s i)) = ∏ i, mu (s i)
 simp only [Ps,←prod_pow]
 --> ⊢ ENNReal.ofReal (∫ (x : Cf), ∏ x_1, orb (x x_1) ^ 2 ∂Measure.pi fun i => volume.restrict (s i)) = ∏ i, mu (s i)
 rw [integral_fintype_prod_eq_prod (fun _ x => orb x^2),ENNReal.ofReal_prod_of_nonneg (fun _ _ => by positivity)]
 --> ⊢ ∏ i, ENNReal.ofReal (∫ (x : Space) in s i, orb x ^ 2) = ∏ i, mu (s i)
 refine prod_congr rfl fun i _ => ?_
 --> i : Fin 19;  x✝ : i ∈ univ  ⊢ ENNReal.ofReal (∫ (x : Space) in s i, orb x ^ 2) = mu (s i)
 rw [mu,withDensity_apply _ (h i),ofReal_integral_eq_lintegral_ofReal (on1 F).i.restrict (.of_forall fun _ => sq_nonneg _)]
lemma m1 {f : Space → ℝ} {v} (h : Has (fun x => f x*orb x^2) v) (i) : Has (fun x : Cf => f (x i)*Ps x^2) v := by
 have := prob F
 --> this : IsProbabilityMeasure mu
 exact tr orbc.measurable (by rw [←pim F];exact measurePreserving_eval (fun _ => mu) i) h
lemma m2 (i j) (h : j≠i) : Has (fun x : Cf => 1/‖x i-x j‖*Ps x^2) rep := by
 have := prob F
 --> this : IsProbabilityMeasure mu
 refine tr (T:=fun x => (x j,x i)) (by fun_prop) ⟨by fun_prop,?_⟩ (ore F)
 --> ⊢ Measure.map (fun x => (x j, x i)) (volume.withDensity fun x => ENNReal.ofReal (Ps x ^ 2)) = volume.withDensity fun x => ENNReal.ofReal ((orb x.1 * orb x.2) ^ 2)
 have I := (iIndepFun_aux mu).indepFun h
 --> I : ProbabilityTheory.IndepFun (fun x => x j) (fun x => x i) (Measure.pi fun x => mu)
 rw [←pim F,(ProbabilityTheory.indepFun_iff_map_prod_eq_prod_map_map (measurable_pi_apply j).aemeasurable (measurable_pi_apply i).aemeasurable).1 I]
 --> ⊢ (Measure.map (fun f => f j) (Measure.pi fun x => mu)).prod (Measure.map (fun f => f i) (Measure.pi fun x => mu)) = …
 have e (i) : (Measure.pi fun _ => mu).map (fun x : Cf => x i)=mu := (measurePreserving_eval _ i).map_eq
 --> e : ∀ (i : Fin 19), Measure.map (fun x => x i) (Measure.pi fun x => mu) = mu
 rw [e,e,mu,prod_withDensity (by fun_prop) (by fun_prop)]
 --> ⊢ ((volume.prod volume).withDensity fun z => ENNReal.ofReal (orb z.1 ^ 2) * ENNReal.ofReal (orb z.2 ^ 2)) = …
 simp only [mul_pow,ENNReal.ofReal_mul (sq_nonneg _)];/-> ⊢ … = volume.withDensity fun x => ENNReal.ofReal (orb x.1 ^ 2) * ENNReal.ofReal (orb x.2 ^ 2) -/ rfl
lemma PR : Has (fun x => Re x*Ps x^2) (171*rep) := by
 refine (hS (s:=univ) fun i _ => hS (s:=Iio i) fun j h => m2 F i j (mem_Iio.1 h).ne).to (fun x => by simp only [Re,sum_mul]) ?_
 --> ⊢ ∑ i, ∑ i < i, rep = 171 * rep
 simp only [sum_const,Fin.card_Iio];simp [Fin.sum_univ_succ];ring
lemma PA : Has (fun x => At x*Ps x^2) (19*(13*att 1.183+6*att (-2.564))) := by
 refine (hS (s:=univ) fun i _ => ((m1 F (oat F 1.183) i).mul 13).add ((m1 F (oat F (-2.564)) i).mul 6)).to (fun x => ?_) (by simp <;> ring)
 --> x : Cf
 --> ⊢ ∑ i, (13 * (1 / ‖x i - ax 1.183‖ * Ps x ^ 2) + 6 * (1 / ‖x i - ax (-2.564)‖ * Ps x ^ 2)) = At x * Ps x ^ 2
 simp only [At,sum_mul];sc;/-> x✝¹ : Fin 19;  x✝ : x✝¹ ∈ univ  ⊢ 13 * (1 / ‖x x✝¹ - ax 1.183‖ * Ps x ^ 2) + 6 * (1 / ‖x x✝¹ - ax (-2.564)‖ * Ps x ^ 2) = (13 / ‖x x✝¹ - ax 1.183‖ + 6 / ‖x x✝¹ - ax (-2.564)‖) * Ps x ^ 2 -/ ring
lemma PK : ∃ v≤kin,Has (Ki Ps) (19*v) := by
 obtain ⟨v,l,h⟩ := oki F
 --> v : ℝ;  l : v ≤ kin;  h : Has (fun x => ∑ k, dor k x ^ 2 / 2) v
 have p (x) := (orp F x).ne'
 --> p : ∀ (x : Space), orb x ≠ 0
 refine ⟨v,l,(hS (s:=univ) fun i _ => m1 F (h.to (fun x => (div_mul_cancel₀ _ (pow_ne_zero 2 (p x))).symm) rfl) i).to (fun x => ?_) (by simp)⟩
 --> x : Cf  ⊢ ∑ i, (∑ k, dor k (x i) ^ 2 / 2) / orb (x i) ^ 2 * Ps x ^ 2 = Ki Ps x
 refine sum_congr rfl fun i _ => ?_
 --> i : Fin 19;  x✝ : i ∈ univ
 --> ⊢ (∑ k, dor k (x i) ^ 2 / 2) / orb (x i) ^ 2 * Ps x ^ 2 = ∑ k, dd Ps i k x ^ 2 / 2
 simp only [dPs,sum_div,sum_mul];sc
 --> x✝¹ : Fin 3;  x✝ : x✝¹ ∈ univ
 --> ⊢ dor x✝¹ (x i) ^ 2 / 2 / orb (x i) ^ 2 * Ps x ^ 2 = (dor x✝¹ (x i) * ∏ j, orb (x (i.succAbove j))) ^ 2 / 2
 rw [Ps,Fin.prod_univ_succAbove _ i];have := p (x i);/-> this : orb (x i) ≠ 0  ⊢ … * (orb (x i) * ∏ i_1, orb (x (i.succAbove i_1))) ^ 2 = … -/ field_simp
lemma loc {V f : Cf → ℝ} (h : Integrable fun x => V x*Ps x^2) (c : Continuous f) (s : HasCompactSupport f) : Integrable fun x => V x*f x^2 := by
 have p (x) : Ps x≠0 := (prod_pos fun i _ => orp F _).ne'
 have C := c.mul (c.div ((Pss (n:=0)).continuous.pow 2) fun x => pow_ne_zero 2 (p x))
 --> C : Continuous (f * (f / Ps ^ 2))
 obtain ⟨b,B⟩ := C.bounded_above_of_compact_support s.mul_right
 --> b : ℝ;  B : ∀ (x : Cf), ‖(f * (f / Ps ^ 2)) x‖ ≤ b
 refine (h.mul_bdd C.aestronglyMeasurable (.of_forall B)).congr (.of_forall fun x => ?_)
 --> x : Cf  ⊢ (fun x => V x * Ps x ^ 2 * (f * (f / Ps ^ 2)) x) x = (fun x => V x * f x ^ 2) x
 have := p x;simp;/-> this : Ps x ≠ 0  ⊢ V x * Ps x ^ 2 * (f x * (f x / Ps x ^ 2)) = V x * f x ^ 2 -/ field_simp
end
lemma ci {f g : Cf → ℝ} (s : HasCompactSupport f) (c : Continuous g) (h : ∀ x,f x=0 → g x=0) : Integrable g := c.integrable_of_hasCompactSupport (s.mono fun x a b => a (h x b))
lemma ddc {f : Cf → ℝ} (c : ContDiff ℝ 1 f) (i k) : Continuous (dd f i k) := (c.continuous_fderiv one_ne_zero).clm_apply continuous_const
lemma ibp {f : Cf → ℝ} (c : ContDiff ℝ 1 f) (s : HasCompactSupport f) {g h : Space → ℝ} (cg : ContDiff ℝ 1 g) (i k) (d : ∀ x,HasDerivAt (fun t : ℝ => g (x+t•ek k)) (h x) 0) : ∃ v,0 ≤ v ∧ Has (fun x => dd f i k x^2/2+(g (x i)^2-h (x i))/2*f x^2) v := by
 let W := fun x : Cf => g (x i)*(f x*f x)
 have C : ContDiff ℝ 1 W := by fun_prop
 have S : HasCompactSupport W := s.mono fun x a b => a (by simp [W,b])
 have I : Integrable (dd W i k) := (ddc C i k).integrable_of_hasCompactSupport (S.fderiv_apply ℝ _)
 have z := integral_mul_fderiv_eq_neg_fderiv_mul_of_integrable (μ:=volume) (f:=fun _ : Cf => (1:ℝ)) (g:=W) (v:=Pi.single i (ek k)) (by simp) (I.const_mul 1) ((C.continuous.integrable_of_hasCompactSupport S).const_mul 1) (by intros;fun_prop) (fun x _ => C.differentiable one_ne_zero x)
 --> z : ∫ (x : Cf), 1 * (fderiv ℝ W x) (Pi.single i (ek k)) = -∫ (x : Cf), (fderiv ℝ (fun x => 1) x) (Pi.single i (ek k)) * W x
 have H : Has (dd W i k) 0 := ⟨I,by simpa [dd] using z⟩
 have := ddc c i k
 --> this : Continuous (dd f i k)
 have J : Integrable fun x => (dd f i k x+g (x i)*f x)^2 := ci (f:=fun x => dd f i k x+g (x i)*f x) ((s.fderiv_apply ℝ _).add s.mul_left) (by fun_prop) (fun x h => by simp [h])
 refine ⟨_,?_,(((Has.mk J rfl).sub H).mul (1/2)).to (fun x => ?_) rfl⟩
 --> ⊢ 0 ≤ 1 / 2 * ((∫ (x : Cf), (dd f i k x + g (x i) * f x) ^ 2) - 0)
 · rw [sub_zero];/-> ⊢ 0 ≤ 1 / 2 * ∫ (x : Cf), (dd f i k x + g (x i) * f x) ^ 2 -/ positivity
 --> x : Cf  ⊢ 1 / 2 * ((dd f i k x + g (x i) * f x) ^ 2 - dd W i k x) = …
 have D : HasDerivAt _ (dd f i k x) (0:ℝ) := (c.differentiable one_ne_zero x).hasFDerivAt.hasLineDerivAt (Pi.single i (ek k))
 --> D : HasDerivAt (fun t => f (x + t • Pi.single i (ek k))) (dd f i k x) 0
 have e : dd W i k x=_ := HasDerivAt.unique ((C.differentiable one_ne_zero x).hasFDerivAt.hasLineDerivAt _) (((d (x i)).fun_mul (D.fun_mul D)).congr_of_eventuallyEq (.of_forall fun t => by simp [W]))
 --> e : dd W i k x = h (x i) * (f (x + 0 • Pi.single i (ek k)) * f (x + 0 • Pi.single i (ek k))) + g (x i + 0 • ek k) * (dd f i k x * f (x + 0 • Pi.single i (ek k)) + f (x + 0 • Pi.single i (ek k)) * dd f i k x)
 rw [e];simp;/-> ⊢ 2⁻¹ * ((dd f i k x + g (x i) * f x) ^ 2 - (h (x i) * (f x * f x) + g (x i) * (dd f i k x * f x + f x * dd f i k x))) = … -/ ring
def ra (e : ℝ) (s : ℕ) (x : Space) := √(‖x-ax (zz s)‖^2+e^2)
lemma rap {e} (h : 0<e) (s x) : 0<ra e s x := by unfold ra;/-> ⊢ 0 < √(‖x - ax (zz s)‖ ^ 2 + e ^ 2) -/ positivity
lemma ral (e s x) : ‖x-ax (zz s)‖ ≤ ra e s x := le_sqrt_of_sq_le (by nlinarith)
def fl (e s) (k : Fin 3) (x : Space) := (x-ax (zz s)) k*(uu s (ra e s x)/ra e s x)
def dl (e s) (k : Fin 3) (x : Space) := let r := ra e s x;uu s r/r-((x-ax (zz s)) k/r)^2*(du s r r+uu s r/r)
lemma ud (s r) : HasDerivAt (uu s) (-du s r r) r := by
 rw [du,←sum_neg_distrib]
 --> ⊢ HasDerivAt (uu s) (∑ x ∈ range 24, -(uc s x * ub s x * sg s x r * (1 - sg s x r))) r
 refine HasDerivAt.fun_sum fun j _ => (((hasDerivAt_const r (1:ℝ)).fun_div ((((hasDerivAt_id' r).sub_const (um s j)).const_mul (ub s j)).exp.const_add 1) (by positivity)).const_mul (uc s j)).congr_deriv ?_
 --> j : ℕ;  x✝ : j ∈ range 24
 --> ⊢ uc s j * ((0 * (1 + rexp (ub s j * (r - um s j))) - 1 * (rexp (ub s j * (r - um s j)) * (ub s j * 1))) / (1 + rexp (ub s j * (r - um s j))) ^ 2) = -(uc s j * ub s j * sg s j r * (1 - sg s j r))
 unfold sg;field_simp;/-> ⊢ uc s j * (… - ub s j * rexp (ub s j * (r - um s j))) = -(uc s j * ub s j * (1 + rexp (ub s j * (r - um s j)) - 1)) -/ ring
lemma flc {e} (h : 0<e) (s k) : ContDiff ℝ 1 (fl e s k) := by
 have a : ContDiff ℝ 1 (ra e s) := ((nsq _).add contDiff_const).sqrt fun _ => by positivity
 have b : ContDiff ℝ 1 (uu s) := ContDiff.sum fun j _ => contDiff_const.mul (contDiff_const.div (by fun_prop) fun _ => by positivity)
 exact ContDiff.mul (by fun_prop) ((b.comp a).div a fun x => (rap h s x).ne')
lemma fld {e} (h : 0<e) (s k x) : HasDerivAt (fun t : ℝ => fl e s k (x+t•ek k)) (dl e s k x) 0 := by
 have a : HasDerivAt (fun t : ℝ => ra e s (x+t•ek k)) (_/(2*ra e s (x+(0:ℝ)•ek k))) 0 := ((dn (ax (zz s)) x k).add_const (e^2)).sqrt (by positivity)
 --> a : HasDerivAt (fun t => ra e s (x + t • ek k)) (2 * (x - ax (zz s)).ofLp k / (2 * ra e s (x + 0 • ek k))) 0
 have b : HasDerivAt (fun t : ℝ => (x+t•ek k-ax (zz s)) k) 1 0 := by simpa [ek] using (hasDerivAt_id' (0:ℝ)).const_add (x k)
 refine (b.fun_mul (((ud s _).comp 0 a).fun_div a (rap h _ _).ne')).congr_deriv ?_
 --> ⊢ 1 * ((uu s ∘ fun t => ra e s (x + t • ek k)) 0 / ra e s (x + 0 • ek k)) + (x + 0 • ek k - ax (zz s)).ofLp k * ((-du s (ra e s (x + 0 • ek k)) (ra e s (x + 0 • ek k)) * (2 * (x - ax (zz s)).ofLp k / (2 * ra e s (x + 0 • ek k))) * ra e s (x + 0 • ek k) - (uu s ∘ fun t => ra e s (x + t • ek k)) 0 * (2 * (x - ax (zz s)).ofLp k / (2 * ra e s (x + 0 • ek k)))) / ra e s (x + 0 • ek k) ^ 2) = dl e s k x
 have := rap h s x
 --> this : 0 < ra e s x
 simp [dl];field_simp;/-> ⊢ uu s (ra e s x) * ra e s x ^ 2 + (x.ofLp k - (ax (zz s)).ofLp k) ^ 2 * (-(ra e s x * du s (ra e s x) (ra e s x)) - uu s (ra e s x)) = uu s (ra e s x) * ra e s x ^ 2 - (x.ofLp k - (ax (zz s)).ofLp k) ^ 2 * (ra e s x * du s (ra e s x) (ra e s x) + uu s (ra e s x)) -/ ring
lemma sg0 (s j r) : 0 ≤ sg s j r := by unfold sg;/-> ⊢ 0 ≤ 1 / (1 + rexp (ub s j * (r - um s j))) -/ positivity
lemma sg1 (s j r) : 0 ≤ 1-sg s j r := sub_nonneg.2 (div_le_one_of_le₀ (by simp [exp_nonneg]) (by positivity))
lemma ovm {a b l r : ℝ} (h : 0<a) (k : 0<b) (p : 0 ≤ l) (q : l ≤ r) : ov a b (r^2) ≤ ov a b (l^2) := by simp only [ov,neg_mul];gcongr
lemma grid {r : ℝ} (p : 0 ≤ r) (q : r<400) : ∃ i<400000,gr i ≤ r ∧ r+1e-9 ≤ gr (i+2) := by
 have s := sq_sqrt p
 --> s : √r ^ 2 = r
 have t := sqrt_nonneg r
 --> t : 0 ≤ √r
 have a := Nat.floor_le (a:=20000*√r) (by positivity)
 --> a : ↑⌊20000 * √r⌋₊ ≤ 20000 * √r
 have b := Nat.lt_floor_add_one (20000*√r)
 --> b : 20000 * √r < ↑⌊20000 * √r⌋₊ + 1
 generalize ⌊20000*√r⌋₊=i at a b
 --> i : ℕ;  a : ↑i ≤ 20000 * √r;  b : 20000 * √r < ↑i + 1
 have : (0:ℝ) ≤ i := by positivity
 refine ⟨i,?_,?_,?_⟩
 --> ⊢ i < 400000
 · have : (i:ℝ)<400000 := by nlinarith
   exact_mod_cast this
 --> ⊢ gr i ≤ r
 all_goals unfold gr;push_cast;nlinarith
lemma tri {n} (w : Fin n → Fin n → ℝ) (h : ∀ i j,w i j=w j i) : ∑ i,∑ j,w i j=2*(∑ i,∑ j∈Iio i,w i j)+∑ i,w i i := by
 have e (i j) : w i j=(if j< i then w i j else 0)+(if i<j then w j i else 0)+(if i=j then w i i else 0) := by grind
 rw [sum_congr rfl fun i _ => sum_congr rfl fun j _ => e i j]
 simp only [sum_add_distrib]
 rw [sum_comm (f:=fun i j => if i<j then w j i else 0)]
 simp only [sum_ite_eq,mem_univ,if_true]
 simp only [←sum_filter,filter_gt_eq_Iio];ring
section
variable (F : Facts)
include F
lemma up {s} (h : s<2) (r) : 0 ≤ uu s r ∧ 0 ≤ du s r r := by
 constructor <;> refine sum_nonneg fun j k => ?_
 --> j : ℕ;  k : j ∈ range 24  ⊢ 0 ≤ uc s j * sg s j r
 all_goals obtain ⟨a,b⟩ := F.2.2.2.2.1 s h j (mem_range.1 k);have := sg0 s j r;have := sg1 s j r;positivity
lemma rad {s} (h : s<2) {r q : ℝ} (p : 0 ≤ r) (p' : 0<q) (l : r ≤ q) (u : q ≤ r+1e-9) : let L := ph s r-du s q q/2-uu s q^2/2+(uu s q-ZZ s)/q;
  need s q ≤ L ∧ (RR s ≤ r → fa s ≤ L ∧ uu s q ≤ de s) := by
 intro L
 --> L : ℝ  ⊢ need s q ≤ L ∧ (RR s ≤ r → fa s ≤ L ∧ uu s q ≤ de s)
 have U := fun r => (up F h r).1
 --> U : ∀ (r : ℝ), 0 ≤ uu s r
 have ⟨_,_,K,B,C,_,_,X,T,_⟩ := F
 --> left✝³ : 0 < nn;  left✝² : ∀ k < 22, 1e-8 < oa k ∧ 0 < raw k;  K : ∀ k < 22, 0 < ka k ∧ 0 ≤ kc k
 --> B : ∀ k < 22, ∀ s < 2, ∀ m < 10, 0 < kb k s m ∧ 0 ≤ kd k s m
 --> C : ∀ s < 2, ∀ j < 24, 0 ≤ uc s j ∧ 0 ≤ ub s j;  left✝¹ : ∀ i < 400000, ww (gr i) * gr (i + 2) ≤ 1
 --> left✝ : ∑ k ∈ range 22, kc k * √(π / (ka k + ka k)) ^ 3 * 2 / ka k ≤ 400
 --> X : ∀ s < 2, ∀ i < 400000, 0 ≤ cell s (gr i) (gr (i + 2)) ∧ (gr (i + 2) < RR s ∨ uu s (gr i) ≤ de s)
 --> T : ∀ s < 2, uu s 400 ≤ de s ∧ max (need s 400) (fa s) ≤ -dt s / 2 - uu s 400 ^ 2 / 2 - ZZ s / 400
 --> right✝ : 19 * (kin - 13 * att 1.183 - 6 * att (-2.564)) + 171 * rep + 78 / 3.747 < -622.0146 ∧ -776.880 ≤ 19 * ee - 19 * ww 0 / 2 - (∑ k ∈ range 22, kc k * DD k) / 2 + 78 / 3.747 ∧ True
 have de0 := (up F (s:=1-s) (by omega) 400).1.trans (T _ (by omega)).1
 --> de0 : 0 ≤ de (1 - s)
 have sm (j) (k : j<24) {a b} (o : a ≤ b) : sg s j b ≤ sg s j a := by have := (C s h j k).2;unfold sg;/-> this : 0 ≤ ub s j  ⊢ 1 / (1 + rexp (ub s j * (b - um s j))) ≤ 1 / (1 + rexp (ub s j * (a - um s j))) -/ gcongr
 have M {a b} (o : a ≤ b) : uu s b ≤ uu s a := sum_le_sum fun j k => mul_le_mul_of_nonneg_left (sm j (mem_range.1 k) o) (C s h j (mem_range.1 k)).1
 have N {a} (o : a ≤ q) : need s q ≤ need s a := by have := M o;unfold need;/-> this : uu s q ≤ uu s a  ⊢ ee - fa (1 - s) + de (1 - s) * uu s q ≤ ee - fa (1 - s) + de (1 - s) * uu s a -/ gcongr
 have Q {a} (o : a ≤ q) := pow_le_pow_left₀ (U q) (M o) 2
 --> Q : ∀ {a : ℝ}, a ≤ q → uu s q ^ 2 ≤ uu s a ^ 2
 rcases lt_or_ge r 400 with t|t
 --> t : r < 400
 · obtain ⟨i,hi,a,b⟩ := grid p t
   --> i : ℕ;  hi : i < 400000;  a : gr i ≤ r;  b : r + 1e-9 ≤ gr (i + 2)
   obtain ⟨x,y⟩ := X s h i hi
   --> x : 0 ≤ cell s (gr i) (gr (i + 2));  y : gr (i + 2) < RR s ∨ uu s (gr i) ≤ de s
   have a' := a.trans l
   --> a' : gr i ≤ q
   have b' := u.trans b
   --> b' : q ≤ gr (i + 2)
   have P : ph s (gr (i+2)) ≤ ph s r := by
    refine sum_le_sum fun k hk => ?_
    --> k : ℕ;  hk : k ∈ range 22
    --> ⊢ kc k * ∑ m ∈ range 10, kd k s m * ov (ka k) (kb k s m) (gr (i + 2) ^ 2) ≤ kc k * ∑ m ∈ range 10, kd k s m * ov (ka k) (kb k s m) (r ^ 2)
    rw [mem_range] at hk
    --> hk : k < 22
    refine mul_le_mul_of_nonneg_left (sum_le_sum fun m hm => ?_) (K k hk).2
    --> m : ℕ;  hm : m ∈ range 10
    --> ⊢ kd k s m * ov (ka k) (kb k s m) (gr (i + 2) ^ 2) ≤ kd k s m * ov (ka k) (kb k s m) (r ^ 2)
    have z := B k hk s h m (mem_range.1 hm)
    --> z : 0 < kb k s m ∧ 0 ≤ kd k s m
    exact mul_le_mul_of_nonneg_left (ovm (K k hk).1 z.1 p (l.trans b')) z.2
   have D : du s q q ≤ du s (gr i) (gr (i+2)) := by
    refine sum_le_sum fun j k => ?_
    --> j : ℕ;  k : j ∈ range 24
    --> ⊢ uc s j * ub s j * sg s j q * (1 - sg s j q) ≤ uc s j * ub s j * sg s j (gr i) * (1 - sg s j (gr (i + 2)))
    rw [mem_range] at k
    --> k : j < 24
    obtain ⟨_,_⟩ := C s h j k
    --> left✝ : 0 ≤ uc s j;  right✝ : 0 ≤ ub s j
    have := sm j k a';have := sm j k b';have := sg0 s j (gr i);have := sg1 s j q
    --> this✝² : sg s j q ≤ sg s j (gr i);  this✝¹ : sg s j (gr (i + 2)) ≤ sg s j q
    --> this✝ : 0 ≤ sg s j (gr i);  this : 0 ≤ 1 - sg s j q
    gcongr
   have mmle (v) : mm (gr i) (gr (i+2)) v ≤ q*v := by
    rcases le_total 0 v with z|z
    --> z : 0 ≤ v
    · exact (min_le_left _ _).trans (by nlinarith)
    --> z : v ≤ 0
    · exact (min_le_right _ _).trans (by nlinarith)
   have key (v) (z : 0 ≤ uu s (gr (i+2))-ZZ s+mm (gr i) (gr (i+2)) v) : -v ≤ (uu s q-ZZ s)/q := by rw [le_div_iff₀ p'];/-> ⊢ -v * q ≤ uu s q - ZZ s -/ linarith [mmle v,M b']
   have z := key _ x
   --> z : -(ph s (gr (i + 2)) - du s (gr i) (gr (i + 2)) / 2 - uu s (gr i) ^ 2 / 2 - if gr (i + 2) < RR s then need s (gr i) else max (need s (gr i)) (fa s)) ≤ (uu s q - ZZ s) / q
   have := N a';have := Q a'
   --> this✝ : need s q ≤ need s (gr i);  this : uu s q ^ 2 ≤ uu s (gr i) ^ 2
   have := le_max_left (need s (gr i)) (fa s);have := le_max_right (need s (gr i)) (fa s)
   --> this✝ : need s (gr i) ≤ max (need s (gr i)) (fa s);  this : fa s ≤ max (need s (gr i)) (fa s)
   unfold L
   --> ⊢ need s q ≤ ph s r - du s q q / 2 - uu s q ^ 2 / 2 + (uu s q - ZZ s) / q ∧ (RR s ≤ r → fa s ≤ ph s r - du s q q / 2 - uu s q ^ 2 / 2 + (uu s q - ZZ s) / q ∧ uu s q ≤ de s)
   split_ifs at z with w
   --> w : gr (i + 2) < RR s;  z : -(… - need s (gr i)) ≤ (uu s q - ZZ s) / q
   · exact ⟨by linarith,fun _ => by exfalso;/-> x✝ : RR s ≤ r  ⊢ False -/ linarith⟩
   --> w : ¬gr (i + 2) < RR s;  z : -(… - max (need s (gr i)) (fa s)) ≤ (uu s q - ZZ s) / q
   · exact ⟨by linarith,fun _ => ⟨by linarith,(M a').trans (y.resolve_left w)⟩⟩
 --> t : 400 ≤ r
 have a := t.trans l
 --> a : 400 ≤ q
 obtain ⟨x,y⟩ := T s h
 --> x : uu s 400 ≤ de s;  y : max (need s 400) (fa s) ≤ -dt s / 2 - uu s 400 ^ 2 / 2 - ZZ s / 400
 rw [max_le_iff] at y
 --> y : need s 400 ≤ -dt s / 2 - uu s 400 ^ 2 / 2 - ZZ s / 400 ∧ fa s ≤ -dt s / 2 - uu s 400 ^ 2 / 2 - ZZ s / 400
 have P : 0 ≤ ph s r := sum_nonneg fun k hk => mul_nonneg (K k (mem_range.1 hk)).2 (sum_nonneg fun m hm => mul_nonneg (B k (mem_range.1 hk) s h m (mem_range.1 hm)).2 (by unfold ov;/-> k : ℕ;  hk : k ∈ range 22;  m : ℕ;  hm : m ∈ range 10  ⊢ 0 ≤ √(π / (ka k + kb k s m)) ^ 3 * rexp (-(ka k * kb k s m / (ka k + kb k s m)) * r ^ 2) -/ positivity))
 have D : du s q q ≤ dt s := by
  refine sum_le_sum fun j k => ?_
  --> j : ℕ;  k : j ∈ range 24
  --> ⊢ uc s j * ub s j * sg s j q * (1 - sg s j q) ≤ uc s j * ub s j * sg s j 400
  rw [mem_range] at k
  --> k : j < 24
  obtain ⟨_,_⟩ := C s h j k
  --> left✝ : 0 ≤ uc s j;  right✝ : 0 ≤ ub s j
  have := sm j k a;have := sg0 s j q
  --> this✝ : sg s j q ≤ sg s j 400;  this : 0 ≤ sg s j q
  exact (mul_le_of_le_one_right (by positivity) (by linarith)).trans (by gcongr)
 have : ZZ s/q ≤ ZZ s/400 := div_le_div_of_nonneg_left (by unfold ZZ;positivity) (by norm_num) a
 have := div_nonneg (U q) p'.le;have := N a;have := Q a
 --> this✝¹ : 0 ≤ uu s q / q;  this✝ : need s q ≤ need s 400;  this : uu s q ^ 2 ≤ uu s 400 ^ 2
 simp only [L,sub_div]
 --> ⊢ need s q ≤ ph s r - du s q q / 2 - uu s q ^ 2 / 2 + (uu s q / q - ZZ s / q) ∧ (RR s ≤ r → fa s ≤ ph s r - du s q q / 2 - uu s q ^ 2 / 2 + (uu s q / q - ZZ s / q) ∧ uu s q ≤ de s)
 exact ⟨by linarith [y.1],fun _ => ⟨by linarith [y.2],(M a).trans x⟩⟩
def PH (x : Space) := ∑ s∈range 2,ph s ‖x-ax (zz s)‖
lemma oneb {e : ℝ} (h : 0<e) (he : e ≤ 1e-9) (x) : ee+(∑ k,((fl e 0 k x+fl e 1 k x)^2-(dl e 0 k x+dl e 1 k x))/2)+(13/ra e 0 x+6/ra e 1 x) ≤ PH x := by
 have R (s) (k : s<2) := rad F k (norm_nonneg _) (rap h s x) (ral e s x) (sqrt_le_iff.2 ⟨by positivity,by nlinarith [norm_nonneg (x-ax (zz s))]⟩)
 --> R : ∀ s < 2, have L := ph s ‖x - ax (zz s)‖ - du s (ra e s x) (ra e s x) / 2 - uu s (ra e s x) ^ 2 / 2 + (uu s (ra e s x) - ZZ s) / ra e s x; need s (ra e s x) ≤ L ∧ (RR s ≤ ‖x - ax (zz s)‖ → fa s ≤ L ∧ uu s (ra e s x) ≤ de s)
 let n := fun s k => (x-ax (zz s)) k/ra e s x
 have N (s) : 0 ≤ 1-∑ k,n s k^2 := by
  simp only [n,div_pow,←sum_div,←EuclideanSpace.real_norm_sq_eq,sub_nonneg]
  --> ⊢ ‖x - ax (zz s)‖ ^ 2 / ra e s x ^ 2 ≤ 1
  exact div_le_one_of_le₀ (by gcongr;exact ral ..) (sq_nonneg _)
 have f (s k) : fl e s k x=n s k*uu s (ra e s x) := by unfold fl n;/-> ⊢ (x - ax (zz s)).ofLp k * (uu s (ra e s x) / ra e s x) = (x - ax (zz s)).ofLp k / ra e s x * uu s (ra e s x) -/ ring
 have d (s k) : dl e s k x=uu s (ra e s x)/ra e s x-n s k^2*(du s (ra e s x) (ra e s x)+uu s (ra e s x)/ra e s x) := rfl
 obtain ⟨a,_⟩ := up F two_pos (ra e 0 x)
 --> a : 0 ≤ uu 0 (ra e 0 x);  right✝ : 0 ≤ du 0 (ra e 0 x) (ra e 0 x)
 obtain ⟨b,_⟩ := up F one_lt_two (ra e 1 x)
 --> b : 0 ≤ uu 1 (ra e 1 x);  right✝ : 0 ≤ du 1 (ra e 1 x) (ra e 1 x)
 have ab := mul_nonneg a b
 --> ab : 0 ≤ uu 0 (ra e 0 x) * uu 1 (ra e 1 x)
 have Z (s) (k : s<2) := mul_nonneg (N s) (add_nonneg (add_nonneg ab (sq_nonneg (uu s (ra e s x)))) (add_nonneg (up F k (ra e s x)).2 (div_nonneg (up F k (ra e s x)).1 (rap h s x).le)))
 --> Z : ∀ s < 2, 0 ≤ (1 - ∑ k, n s k ^ 2) * (uu 0 (ra e 0 x) * uu 1 (ra e 1 x) + uu s (ra e s x) ^ 2 + (du s (ra e s x) (ra e s x) + uu s (ra e s x) / ra e s x))
 have z := Z 0 two_pos;have y := Z 1 one_lt_two
 --> z : 0 ≤ (1 - ∑ k, n 0 k ^ 2) * (uu 0 (ra e 0 x) * uu 1 (ra e 1 x) + uu 0 (ra e 0 x) ^ 2 + (du 0 (ra e 0 x) (ra e 0 x) + uu 0 (ra e 0 x) / ra e 0 x))
 --> y : 0 ≤ (1 - ∑ k, n 1 k ^ 2) * (uu 0 (ra e 0 x) * uu 1 (ra e 1 x) + uu 1 (ra e 1 x) ^ 2 + (du 1 (ra e 1 x) (ra e 1 x) + uu 1 (ra e 1 x) / ra e 1 x))
 have w := mul_nonneg ab (show 0 ≤ ∑ k,(n 0 k-n 1 k)^2 by positivity)
 --> w : 0 ≤ uu 0 (ra e 0 x) * uu 1 (ra e 1 x) * ∑ k, (n 0 k - n 1 k) ^ 2
 obtain ⟨A,A'⟩ := R 0 two_pos
 --> A : need 0 (ra e 0 x) ≤ ph 0 ‖x - ax (zz 0)‖ - du 0 (ra e 0 x) (ra e 0 x) / 2 - uu 0 (ra e 0 x) ^ 2 / 2 + (uu 0 (ra e 0 x) - ZZ 0) / ra e 0 x
 --> A' : RR 0 ≤ ‖x - ax (zz 0)‖ → fa 0 ≤ ph 0 ‖x - ax (zz 0)‖ - du 0 (ra e 0 x) (ra e 0 x) / 2 - uu 0 (ra e 0 x) ^ 2 / 2 + (uu 0 (ra e 0 x) - ZZ 0) / ra e 0 x ∧ uu 0 (ra e 0 x) ≤ de 0
 obtain ⟨B,B'⟩ := R 1 one_lt_two
 --> B : need 1 (ra e 1 x) ≤ ph 1 ‖x - ax (zz 1)‖ - du 1 (ra e 1 x) (ra e 1 x) / 2 - uu 1 (ra e 1 x) ^ 2 / 2 + (uu 1 (ra e 1 x) - ZZ 1) / ra e 1 x
 --> B' : RR 1 ≤ ‖x - ax (zz 1)‖ → fa 1 ≤ ph 1 ‖x - ax (zz 1)‖ - du 1 (ra e 1 x) (ra e 1 x) / 2 - uu 1 (ra e 1 x) ^ 2 / 2 + (uu 1 (ra e 1 x) - ZZ 1) / ra e 1 x ∧ uu 1 (ra e 1 x) ≤ de 1
 clear_value n
 simp only [f,d,PH,sum_range_succ,sum_range_zero,Fin.sum_univ_three,need,show ZZ 0=13 from rfl,show ZZ 1=6 from rfl,Nat.sub_zero,Nat.sub_self,sub_div] at z y w A B A' B' ⊢
 --> z : 0 ≤ (1 - (n 0 0 ^ 2 + n 0 1 ^ 2 + n 0 2 ^ 2)) * …
 --> y : 0 ≤ (1 - (n 1 0 ^ 2 + n 1 1 ^ 2 + n 1 2 ^ 2)) * …
 --> w : 0 ≤ uu 0 (ra e 0 x) * uu 1 (ra e 1 x) * ((n 0 0 - n 1 0) ^ 2 + (n 0 1 - n 1 1) ^ 2 + (n 0 2 - n 1 2) ^ 2)
 --> A : ee - fa 1 + de 1 * uu 0 (ra e 0 x) ≤ … + (uu 0 (ra e 0 x) / ra e 0 x - 13 / ra e 0 x)
 --> B : ee - fa 0 + de 0 * uu 1 (ra e 1 x) ≤ … + (uu 1 (ra e 1 x) / ra e 1 x - 6 / ra e 1 x)
 --> A' : RR 0 ≤ ‖x - ax (zz 0)‖ → fa 0 ≤ … + (uu 0 (ra e 0 x) / ra e 0 x - 13 / ra e 0 x) ∧ uu 0 (ra e 0 x) ≤ de 0
 --> B' : RR 1 ≤ ‖x - ax (zz 1)‖ → fa 1 ≤ … + (uu 1 (ra e 1 x) / ra e 1 x - 6 / ra e 1 x) ∧ uu 1 (ra e 1 x) ≤ de 1
 --> ⊢ (long)
 by_cases t : RR 0 ≤ ‖x-ax (zz 0)‖
 --> t : RR 0 ≤ ‖x - ax (zz 0)‖  ⊢ (long)
 · linarith only [z,y,w,B,(A' t).1,mul_le_mul_of_nonneg_left (A' t).2 b]
 --> t : ¬RR 0 ≤ ‖x - ax (zz 0)‖  ⊢ (long)
 have t : RR 1 ≤ ‖x-ax (zz 1)‖ := by
  have := dist_triangle_left (ax 1.183) (ax (-2.564)) x
  --> this : dist (ax 1.183) (ax (-2.564)) ≤ dist x (ax 1.183) + dist x (ax (-2.564))
  simp only [dist_eq_norm,AB] at this
  --> this : 3.747 ≤ ‖x - ax 1.183‖ + ‖x - ax (-2.564)‖
  simp [RR,zz] at t ⊢;/-> t : ‖x - ax 1.183‖ < 1.4  ⊢ 2.347 ≤ ‖x - ax (-2.564)‖ -/ linarith only [t,this]
 linarith only [z,y,w,A,(B' t).1,mul_le_mul_of_nonneg_left (B' t).2 a]
lemma wle {r : ℝ} (p : 0<r) : ww r ≤ 1/r := by
 have ⟨_,_,K,_,_,W,T,_⟩ := F
 --> left✝³ : 0 < nn;  left✝² : ∀ k < 22, 1e-8 < oa k ∧ 0 < raw k;  K : ∀ k < 22, 0 < ka k ∧ 0 ≤ kc k
 --> left✝¹ : ∀ k < 22, ∀ s < 2, ∀ m < 10, 0 < kb k s m ∧ 0 ≤ kd k s m
 --> left✝ : ∀ s < 2, ∀ j < 24, 0 ≤ uc s j ∧ 0 ≤ ub s j;  W : ∀ i < 400000, ww (gr i) * gr (i + 2) ≤ 1
 --> T : ∑ k ∈ range 22, kc k * √(π / (ka k + ka k)) ^ 3 * 2 / ka k ≤ 400
 --> right✝ : (∀ s < 2, ∀ i < 400000, 0 ≤ cell s (gr i) (gr (i + 2)) ∧ (gr (i + 2) < RR s ∨ uu s (gr i) ≤ de s)) ∧ (∀ s < 2, uu s 400 ≤ de s ∧ max (need s 400) (fa s) ≤ -dt s / 2 - uu s 400 ^ 2 / 2 - ZZ s / 400) ∧ 19 * (kin - 13 * att 1.183 - 6 * att (-2.564)) + 171 * rep + 78 / 3.747 < -622.0146 ∧ -776.880 ≤ 19 * ee - 19 * ww 0 / 2 - (∑ k ∈ range 22, kc k * DD k) / 2 + 78 / 3.747 ∧ True
 rcases lt_or_ge r 400 with t|t
 --> t : r < 400
 · obtain ⟨i,hi,a,b⟩ := grid p.le t
   --> i : ℕ;  hi : i < 400000;  a : gr i ≤ r;  b : r + 1e-9 ≤ gr (i + 2)
   have : ww r ≤ ww (gr i) := sum_le_sum fun k h => have z := K k (mem_range.1 h);mul_le_mul_of_nonneg_left (ovm z.1 z.1 (sq_nonneg _) a) z.2
   exact this.trans (((le_div_iff₀ (by linarith)).2 (W i hi)).trans (one_div_le_one_div_of_le p (by linarith)))
 --> t : 400 ≤ r
 have : ww r*r^2 ≤ 400 := by
  rw [ww,sum_mul];refine (sum_le_sum fun k h => ?_).trans T
  --> k : ℕ;  h : k ∈ range 22
  --> ⊢ kc k * ov (ka k) (ka k) (r ^ 2) * r ^ 2 ≤ kc k * √(π / (ka k + ka k)) ^ 3 * 2 / ka k
  obtain ⟨a,b⟩ := K k (mem_range.1 h)
  --> a : 0 < ka k;  b : 0 ≤ kc k
  have e : ka k*ka k/(ka k+ka k)=ka k/2 := by field_simp;/-> ⊢ 2 = 1 + 1 -/ ring
  have z : exp (-(ka k/2)*r^2)*r^2 ≤ 2/ka k := by rw [neg_mul,exp_neg,inv_mul_eq_div,div_le_div_iff₀ (exp_pos _) a];/-> ⊢ r ^ 2 * ka k ≤ 2 * rexp (ka k / 2 * r ^ 2) -/ linarith [add_one_le_exp (ka k/2*r^2)]
  rw [ov,e];simp only [mul_assoc,mul_div_assoc];/-> ⊢ kc k * (√(π / (ka k + ka k)) ^ 3 * (rexp (-(ka k / 2) * r ^ 2) * r ^ 2)) ≤ kc k * (√(π / (ka k + ka k)) ^ 3 * (2 / ka k)) -/ gcongr
 rw [le_div_iff₀ p];/-> ⊢ ww r * r ≤ 1 -/ nlinarith
lemma ons (x : Cf) : ∑ i,PH (x i) ≤ (∑ i,∑ j∈Iio i,ww ‖x i-x j‖)+19*ww 0/2+(∑ k∈range 22,kc k*DD k)/2 := by
 have Z (k) (h : k<22) : 2*(∑ i,∑ s∈range 2,∑ m∈range 10,kd k s m*ov (ka k) (kb k s m) (‖x i-ax (zz s)‖^2)) ≤ (∑ i,∑ j,ov (ka k) (ka k) (‖x i-x j‖^2))+DD k := by
  have a := (F.2.2.1 k h).1
  --> a : 0 < ka k
  have b := fun s p m q => (F.2.2.2.1 k h s p m q).1
  --> b : ∀ s < 2, ∀ m < 10, 0 < kb k s m
  let f := fun y => ∑ i,G (ka k) (x i) y
  let g := fun y => ∑ s∈range 2,∑ m∈range 10,kd k s m*G (kb k s m) (ax (zz s)) y
  have A := (hS (s:=univ) fun i _ => hS (s:=univ) fun j _ => hO (add_pos a a) (x i) (x j)).to (g:=fun y => f y*f y) (fun y => (sum_mul_sum ..).symm) rfl
  --> A : Has (fun y => f y * f y) (∑ i, ∑ i_1, ov (ka k) (ka k) (‖x i - x i_1‖ ^ 2))
  have B := (hS (s:=univ) fun i _ => hR fun s p => hR fun m q => (hO (add_pos a (b s p m q)) (x i) (ax (zz s))).mul (kd k s m)).to (g:=fun y => f y*g y) (fun y => by simp only [f,sum_mul];simp only [g,mul_sum];sc;ring) rfl
  --> B : Has (fun y => f y * g y) (∑ i, ∑ i_1 ∈ range 2, ∑ i_2 ∈ range 10, kd k i_1 i_2 * ov (ka k) (kb k i_1 i_2) (‖x i - ax (zz i_1)‖ ^ 2))
  have C : Has (fun y => g y*g y) (DD k) := (hR fun s p => hR fun m q => hR fun t u => hR fun n v => (hO (add_pos (b s p m q) (b t u n v)) (ax (zz s)) (ax (zz t))).mul (kd k s m*kd k t n)).to (fun y => by simp only [g,sum_mul];simp only [mul_sum];sc;ring) (by simp only [axd,DD])
  rw [←(B.mul 2).e,←(A.add C).e]
  --> ⊢ ∫ (x : Space), 2 * (f x * g x) ≤ ∫ (x : Space), f x * f x + g x * g x
  exact integral_mono (B.mul 2).i (A.add C).i fun y => by beta_reduce;/-> y : Space  ⊢ 2 * (f y * g y) ≤ f y * f y + g y * g y -/ linarith [sq_nonneg (f y-g y)]
 have S := sum_le_sum fun k h => mul_le_mul_of_nonneg_left (Z k (mem_range.1 h)) (F.2.2.1 k (mem_range.1 h)).2
 --> S : ∑ i ∈ range 22, kc i * (2 * ∑ i_1, ∑ s ∈ range 2, ∑ m ∈ range 10, kd i s m * ov (ka i) (kb i s m) (‖x i_1 - ax (zz s)‖ ^ 2)) ≤ ∑ i ∈ range 22, kc i * (∑ i_1, ∑ j, ov (ka i) (ka i) (‖x i_1 - x j‖ ^ 2) + DD i)
 have T : 2*∑ i,PH (x i) ≤ (∑ i,∑ j,ww ‖x i-x j‖)+∑ k∈range 22,kc k*DD k := by
  simpa only [PH,ph,ww,mul_add,sum_add_distrib,mul_sum,sum_comm (s:=range 22),mul_left_comm (kc _) 2] using S
 rw [tri _ fun i j => by rw [norm_sub_rev]] at T
 --> T : 2 * ∑ i, PH (x i) ≤ 2 * ∑ i, ∑ j < i, ww ‖x i - x j‖ + ∑ i, ww ‖x i - x i‖ + ∑ k ∈ range 22, kc k * DD k
 simp at T;/-> T : 2 * ∑ i, PH (x i) ≤ 2 * ∑ i, ∑ j < i, ww ‖x i - x j‖ + 19 * ww 0 + ∑ k ∈ range 22, kc k * DD k -/ linarith
set_option maxHeartbeats 1000000 in
lemma low {f} (h : particles.IsState f) : -776.880 ≤ particles.energy f := by
 obtain ⟨c,s,_,n⟩ := h
 --> c : ContDiff ℝ (↑⊤) f;  s : HasCompactSupport f;  left✝ : particles.Allowed f
 --> n : ∫ (x : Fin 19 → Space), f x ^ 2 = 1
 replace c : ContDiff ℝ 1 f := c.of_le (by simp)
 have N : Has (fun x => f x^2) 1 := ⟨.of_integral_ne_zero (by simp [n]),n⟩
 have R := Has.mk (loc F (PR F).i c.continuous s) rfl
 --> R : Has (fun x => Re x * f x ^ 2) (∫ (x : Cf), Re x * f x ^ 2)
 have A := Has.mk (loc F (PA F).i c.continuous s) rfl
 --> A : Has (fun x => At x * f x ^ 2) (∫ (x : Cf), At x * f x ^ 2)
 have K : Has (Ki f) (∫ x,Ki f x) := ⟨integrable_finset_sum _ fun i _ => integrable_finset_sum _ fun k _ => ci (f:=dd f i k) (s.fderiv_apply ℝ _) (((ddc c i k).pow 2).div_const 2) (fun x h => by simp [h]),rfl⟩
 have E := (((K.add R).sub A).add (N.mul (78/3.747))).to (g:=fun x => Ki f x+(Re x-At x+78/3.747)*f x^2) (fun x => by ring) rfl
 --> E : Has (fun x => Ki f x + (Re x - At x + 78 / 3.747) * f x ^ 2) ((((∫ (x : Cf), Ki f x) + ∫ (x : Cf), Re x * f x ^ 2) - ∫ (x : Cf), At x * f x ^ 2) + 78 / 3.747 * 1)
 have D : ∀ᵐ x : Cf,∀ i j,j< i → x i≠x j := by
  simp only [ae_all_iff];intro i j h
  --> i j : Fin 19;  h : j < i  ⊢ ∀ᵐ (a : Cf), a i ≠ a j
  have := Measure.addHaar_submodule (volume : Measure Cf) (LinearMap.ker ((LinearMap.proj i : Cf →ₗ[ℝ] Space)-LinearMap.proj j)) (fun e => by
   --> e : (LinearMap.proj i - LinearMap.proj j).ker = ⊤  ⊢ False
   have := Submodule.eq_top_iff'.1 e (Pi.single i (ek 0))
   --> this : Pi.single i (ek 0) ∈ (LinearMap.proj i - LinearMap.proj j).ker
   simp [h.ne,ek] at this)
  --> this : volume ↑(LinearMap.proj i - LinearMap.proj j).ker = 0
  exact measure_mono_null (fun x hx => by simpa [sub_eq_zero] using hx) this
 have O : ∀ᵐ x : Cf,∀ i s,0<‖x i-ax (zz s)‖ := by
  simp only [ae_all_iff,norm_pos_iff,sub_ne_zero];intro i s
  --> i : Fin 19;  s : ℕ  ⊢ ∀ᵐ (a : Cf), a i ≠ ax (zz s)
  exact Measure.ae_eval_ne (fun _ => volume) i _
 let a := fun e (x : Cf) => (∑ i,(13/ra e 0 (x i)+6/ra e 1 (x i)))*f x^2
 have cm := c.continuous.measurable
 --> cm : Measurable f
 have M (e) : AEStronglyMeasurable (a e) volume := Measurable.aestronglyMeasurable (by unfold a ra;/-> e : ℝ  ⊢ Measurable fun x => (∑ i, (13 / √(‖x i - ax (zz 0)‖ ^ 2 + e ^ 2) + 6 / √(‖x i - ax (zz 1)‖ ^ 2 + e ^ 2))) * f x ^ 2 -/ fun_prop)
 have B (e) : ∀ᵐ x,‖a e x‖ ≤ At x*f x^2 := by
  filter_upwards [O] with x o
  --> x : Cf;  o : ∀ (i : Fin 19) (s : ℕ), 0 < ‖x i - ax (zz s)‖
  rw [norm_of_nonneg (by unfold a ra;/-> ⊢ 0 ≤ (∑ i, (13 / √(‖x i - ax (zz 0)‖ ^ 2 + e ^ 2) + 6 / √(‖x i - ax (zz 1)‖ ^ 2 + e ^ 2))) * f x ^ 2 -/ positivity)]
  --> ⊢ a e x ≤ At x * f x ^ 2
  exact mul_le_mul_of_nonneg_right (sum_le_sum fun i _ => add_le_add (div_le_div_of_nonneg_left (by norm_num) (by simpa [zz] using o i 0) (by simpa [zz] using ral e 0 (x i))) (div_le_div_of_nonneg_left (by norm_num) (by simpa [zz] using o i 1) (by simpa [zz] using ral e 1 (x i)))) (sq_nonneg _)
 have C : ContinuousAt (fun e => ∫ x,a e x) 0 := by
  refine continuousAt_of_dominated (.of_forall M) (.of_forall B) A.i ?_
  --> ⊢ ∀ᵐ (a_1 : Cf), ContinuousAt (fun x => a x a_1) 0
  filter_upwards [O] with x o
  --> x : Cf;  o : ∀ (i : Fin 19) (s : ℕ), 0 < ‖x i - ax (zz s)‖  ⊢ ContinuousAt (fun x_1 => a x_1 x) 0
  have z (i s) (b : ℝ) : ContinuousAt (fun e => b/ra e s (x i)) 0 := ContinuousAt.div₀ (g:=fun e => ra e s (x i)) continuousAt_const (by unfold ra;fun_prop) ((o i s).trans_le (ral 0 s (x i))).ne'
  exact (tendsto_finset_sum _ fun i _ => (z i 0 13).add (z i 1 6)).mul_const _
 have z : (∫ x,a 0 x) ≤ (∫ x,Ki f x)+(∫ x,Re x*f x^2)+(776.880+78/3.747) := by
  refine le_of_tendsto (C.tendsto.mono_left (nhdsWithin_le_nhds (s:=Set.Ioi 0))) ?_
  --> ⊢ ∀ᶠ (c : ℝ) in 𝓝[>] 0, ∫ (x : Cf), a c x ≤ …
  filter_upwards [Ioo_mem_nhdsGT (show (0:ℝ)<1e-9 by norm_num)] with e he
  --> e : ℝ;  he : e ∈ Set.Ioo 0 1e-9
  --> ⊢ ∫ (x : Cf), a e x ≤ ((∫ (x : Cf), Ki f x) + ∫ (x : Cf), Re x * f x ^ 2) + (776.880 + 78 / 3.747)
  choose v p H using fun i k => ibp c s ((flc he.1 0 k).add (flc he.1 1 k)) i k fun x => (fld he.1 0 k x).fun_add (fld he.1 1 k x)
  --> v : Fin 19 → Fin 3 → ℝ;  p : ∀ (i : Fin 19) (k : Fin 3), 0 ≤ v i k
  --> H : ∀ (i : Fin 19) (k : Fin 3), Has (fun x => dd f i k x ^ 2 / 2 + ((fl e 0 k (x i) + fl e 1 k (x i)) ^ 2 - (dl e 0 k (x i) + dl e 1 k (x i))) / 2 * f x ^ 2) (v i k)
  have L := (hS (s:=univ) fun i _ => hS (s:=univ) fun k _ => H i k).add (Has.mk (A.i.mono' (M e) (B e)) rfl)
  --> L : Has (fun x => ∑ i, ∑ i_1, (dd f i i_1 x ^ 2 / 2 + ((fl e 0 i_1 (x i) + fl e 1 i_1 (x i)) ^ 2 - (dl e 0 i_1 (x i) + dl e 1 i_1 (x i))) / 2 * f x ^ 2) + a e x) (∑ i, ∑ i_1, v i i_1 + ∫ (x : Cf), a e x)
  have U := (K.add R).add (N.mul (776.880+78/3.747))
  --> U : Has (fun x => Ki f x + Re x * f x ^ 2 + (776.880 + 78 / 3.747) * f x ^ 2) (((∫ (x : Cf), Ki f x) + ∫ (x : Cf), Re x * f x ^ 2) + (776.880 + 78 / 3.747) * 1)
  have t := integral_mono_ae L.i U.i (by
   --> ⊢ (fun x => ∑ i, ∑ i_1, (dd f i i_1 x ^ 2 / 2 + ((fl e 0 i_1 (x i) + fl e 1 i_1 (x i)) ^ 2 - (dl e 0 i_1 (x i) + dl e 1 i_1 (x i))) / 2 * f x ^ 2) + a e x) ≤ᵐ[volume] fun x => Ki f x + Re x * f x ^ 2 + (776.880 + 78 / 3.747) * f x ^ 2
   filter_upwards [D] with x d
   --> x : Cf;  d : ∀ (i j : Fin 19), j < i → x i ≠ x j
   --> ⊢ ∑ i, ∑ i_1, (dd f i i_1 x ^ 2 / 2 + ((fl e 0 i_1 (x i) + fl e 1 i_1 (x i)) ^ 2 - (dl e 0 i_1 (x i) + dl e 1 i_1 (x i))) / 2 * f x ^ 2) + a e x ≤ Ki f x + Re x * f x ^ 2 + (776.880 + 78 / 3.747) * f x ^ 2
   have a1 := sum_le_sum (s:=univ) fun i _ => oneb F he.1 he.2.le (x i)
   --> a1 : ∑ i, (ee + ∑ k, ((fl e 0 k (x i) + fl e 1 k (x i)) ^ 2 - (dl e 0 k (x i) + dl e 1 k (x i))) / 2 + (13 / ra e 0 (x i) + 6 / ra e 1 (x i))) ≤ ∑ i, PH (x i)
   have a2 : (∑ i,∑ j∈Iio i,ww ‖x i-x j‖) ≤ Re x := sum_le_sum fun i _ => sum_le_sum fun j h => wle F (norm_pos_iff.2 (sub_ne_zero.2 (d i j (mem_Iio.1 h))))
   have := mul_le_mul_of_nonneg_right (add_le_add (add_le_add (a1.trans (ons F x)) a2) F.2.2.2.2.2.2.2.2.2.2.1) (sq_nonneg (f x))
   --> this : (∑ i, (ee + ∑ k, ((fl e 0 k (x i) + fl e 1 k (x i)) ^ 2 - (dl e 0 k (x i) + dl e 1 k (x i))) / 2 + (13 / ra e 0 (x i) + 6 / ra e 1 (x i))) + ∑ i, ∑ j < i, ww ‖x i - x j‖ + -776.880) * f x ^ 2 ≤ (∑ i, ∑ j < i, ww ‖x i - x j‖ + 19 * ww 0 / 2 + (∑ k ∈ range 22, kc k * DD k) / 2 + Re x + (19 * ee - 19 * ww 0 / 2 - (∑ k ∈ range 22, kc k * DD k) / 2 + 78 / 3.747)) * f x ^ 2
   simp only [a,Ki,sum_add_distrib,←sum_mul,sum_const,card_univ,Fintype.card_fin,nsmul_eq_mul,Nat.cast_ofNat] at this ⊢
   --> this : (19 * ee + ∑ x_1, ∑ x_2, ((fl e 0 x_2 (x x_1) + fl e 1 x_2 (x x_1)) ^ 2 - (dl e 0 x_2 (x x_1) + dl e 1 x_2 (x x_1))) / 2 + (∑ x_1, 13 / ra e 0 (x x_1) + ∑ x_1, 6 / ra e 1 (x x_1)) + ∑ i, ∑ j < i, ww ‖x i - x j‖ + -776.880) * f x ^ 2 ≤ …
   --> ⊢ ∑ x_1, ∑ x_2, dd f x_1 x_2 x ^ 2 / 2 + (∑ i, ∑ i_1, …) * f x ^ 2 + (∑ x_1, 13 / ra e 0 (x x_1) + ∑ x_1, 6 / ra e 1 (x x_1)) * f x ^ 2 ≤ ∑ i, ∑ k, dd f i k x ^ 2 / 2 + Re x * f x ^ 2 + (776.880 + 78 / 3.747) * f x ^ 2
   linarith only [this])
  --> t : ∫ (x : Cf), ∑ i, ∑ i_1, (dd f i i_1 x ^ 2 / 2 + ((fl e 0 i_1 (x i) + fl e 1 i_1 (x i)) ^ 2 - (dl e 0 i_1 (x i) + dl e 1 i_1 (x i))) / 2 * f x ^ 2) + a e x ≤ ∫ (x : Cf), Ki f x + Re x * f x ^ 2 + (776.880 + 78 / 3.747) * f x ^ 2
  rw [L.e,U.e] at t
  --> t : ∑ i, ∑ i_1, v i i_1 + ∫ (x : Cf), a e x ≤ ((∫ (x : Cf), Ki f x) + ∫ (x : Cf), Re x * f x ^ 2) + (776.880 + 78 / 3.747) * 1
  have : 0 ≤ ∑ i,∑ k,v i k := sum_nonneg fun i _ => sum_nonneg fun k _ => p i k
  linarith only [t,this]
 have e (x) : a 0 x=At x*f x^2 := by simp [a,At,ra,zz]
 simp only [e] at z
 --> z : ∫ (x : Cf), At x * f x ^ 2 ≤ ((∫ (x : Cf), Ki f x) + ∫ (x : Cf), Re x * f x ^ 2) + (776.880 + 78 / 3.747)
 rw [en,E.e];/-> ⊢ -776.880 ≤ (((∫ (x : Cf), Ki f x) + ∫ (x : Cf), Re x * f x ^ 2) - ∫ (x : Cf), At x * f x ^ 2) + 78 / 3.747 * 1 -/ linarith only [z]
lemma vari {f : Cf → ℝ} (c : ContDiff ℝ (⊤:ℕ∞) f) (s : HasCompactSupport f) (y : ∀ i j x,f (x∘Equiv.swap i j)=f x) (p : 0<∫ x,f x^2) : Claim (-776.880) ∧ quantity ≤ particles.energy f/∫ x,f x^2 := by
 obtain ⟨a,h⟩ : ∃ a : ℝ,a^2=(∫ x,f x^2)⁻¹ := ⟨_,sq_sqrt (by positivity)⟩
 have S : particles.IsState fun x => a*f x := by
  refine ⟨contDiff_const.mul c,s.mul_left,fun i j _ _ x => ?_,by simp only [mul_pow,integral_const_mul,h,inv_mul_cancel₀ p.ne']⟩
  --> i j : Fin 19;  x✝¹ : i ≠ j
  --> x✝ : ![0, 0, 0, 0, 0, 0, 0, 0, 0, 0, 0, 0, 0, 0, 0, 0, 0, 0, 0] i = ![0, 0, 0, 0, 0, 0, 0, 0, 0, 0, 0, 0, 0, 0, 0, 0, 0, 0, 0] j
  --> x : Fin 19 → Space
  --> ⊢ (fun x => a * f x) (x ∘ ⇑(Equiv.swap i j)) = if ![0, 0, 0, 0, 0, 0, 0, 0, 0, 0, 0, 0, 0, 0, 0, 0, 0, 0, 0] i ∈ [0] then (fun x => a * f x) x else -(fun x => a * f x) x
  rw [if_pos (by clear *-i;revert i;decide)];/-> ⊢ (fun x => a * f x) (x ∘ ⇑(Equiv.swap i j)) = (fun x => a * f x) x -/ simp only [y]
 have B : ∀ e∈particles.energy '' {f | particles.IsState f},-776.880 ≤ e := by rintro _ ⟨f,h,rfl⟩;/-> c : ContDiff ℝ (↑⊤) f✝;  s : HasCompactSupport f✝;  y : ∀ (i j : Fin 19) (x : Fin 19 → Space), f✝ (x ∘ ⇑(Equiv.swap i j)) = f✝ x;  p : 0 < ∫ (x : Cf), f✝ x ^ 2;  h✝ : a ^ 2 = (∫ (x : Cf), f✝ x ^ 2)⁻¹;  S : particles.IsState fun x => a * f✝ x;  f : (Fin 19 → Space) → ℝ;  h : f ∈ {f | particles.IsState f}  ⊢ -776.880 ≤ particles.energy f -/ exact low F h
 refine ⟨le_csInf ⟨_,_,S,rfl⟩ B,csInf_le ⟨_,B⟩ ⟨_,S,?_⟩⟩
 --> ⊢ (particles.energy fun x => a * f x) = particles.energy f / ∫ (x : Cf), f x ^ 2
 rw [div_eq_inv_mul,←h,en,en,←integral_const_mul];congr 1;funext x
 --> x : Cf
 --> ⊢ Ki (fun x => a * f x) x + (Re x - At x + 78 / 3.747) * (a * f x) ^ 2 = a ^ 2 * (Ki f x + (Re x - At x + 78 / 3.747) * f x ^ 2)
 have : Ki (fun x => a*f x) x=a^2*Ki f x := by
  simp only [Ki,dd,fderiv_const_mul (c.differentiable (by simp) x),mul_sum];sc;simp;/-> x✝³ : Fin 19;  x✝² : x✝³ ∈ univ;  x✝¹ : Fin 3;  x✝ : x✝¹ ∈ univ  ⊢ (a * (fderiv ℝ f x) (Pi.single x✝³ (ek x✝¹))) ^ 2 / 2 = a ^ 2 * ((fderiv ℝ f x) (Pi.single x✝³ (ek x✝¹)) ^ 2 / 2) -/ ring
 rw [this];/-> ⊢ a ^ 2 * Ki f x + … = … -/ ring
lemma fin : Claim (-776.880) ∧ ¬Claim (-622.0146) := by
 obtain ⟨b,c,s,o,y⟩ : ∃ b : Cf → ℝ,ContDiff ℝ (⊤:ℕ∞) b ∧ HasCompactSupport b ∧ b 0=1 ∧ ∀ i j x,b (x∘Equiv.swap i j)=b x := by
  let b : ContDiffBump (0:Space) := ⟨1,2,one_pos,one_lt_two⟩
  refine ⟨fun x => ∏ i,b (x i),contDiff_prod fun i _ => b.contDiff.comp (by fun_prop),.intro (isCompact_univ_pi fun _ => b.hasCompactSupport) fun x h => ?_,prod_eq_one fun _ _ => b.one_of_mem_closedBall (by simp [b]),fun i j x => Equiv.prod_comp _ fun i => b (x i)⟩
  --> x : Cf;  h : x ∉ Set.univ.pi fun x => tsupport ↑b  ⊢ ∏ i, ↑b (x i) = 0
  by_contra n;/-> n : ¬∏ i, ↑b (x i) = 0  ⊢ False -/ exact h fun i _ => subset_tsupport _ (prod_ne_zero_iff.1 n i (mem_univ _))
 have c1 : ContDiff ℝ 1 b := c.of_le (by simp)
 obtain ⟨B,hB⟩ := c.continuous.bounded_above_of_compact_support s
 --> B : ℝ;  hB : ∀ (x : Cf), ‖b x‖ ≤ B
 choose D hD using fun i k => (ddc c1 i k).bounded_above_of_compact_support (s.fderiv_apply ℝ _)
 --> D : Fin 19 → Fin 3 → ℝ;  hD : ∀ (i : Fin 19) (k : Fin 3) (x : Cf), ‖dd b i k x‖ ≤ D i k
 have B2 (x) : b x^2 ≤ B^2 := by simpa using pow_le_pow_left₀ (norm_nonneg _) (hB x) 2
 let f := fun (t : ℝ) (x : Cf) => b (t•x)*Ps x
 have cb := c.continuous;have cp := (Pss (n:=0)).continuous
 --> cb : Continuous b;  cp : Continuous Ps
 have db := ddc c1;have dp := ddc Pss
 --> db : ∀ (i : Fin 19) (k : Fin 3), Continuous (dd b i k)
 --> dp : ∀ (i : Fin 19) (k : Fin 3), Continuous (dd Ps i k)
 let k := fun (t : ℝ) (x : Cf) => ∑ i,∑ k,(b (t•x)*dd Ps i k x+t*dd b i k (t•x)*Ps x)^2/2
 have ke (t x) : Ki (f t) x=k t x := by
  have d : HasFDerivAt (f t) _ x := ((c1.differentiable one_ne_zero _).hasFDerivAt.comp x ((hasFDerivAt_id (𝕜:=ℝ) x).const_smul t)).mul ((Pss (n:=1)).differentiable one_ne_zero x).hasFDerivAt
  --> d : HasFDerivAt (f t) ((b ∘ (t • id)) x • fderiv ℝ Ps x + Ps x • fderiv ℝ b ((t • id) x) ∘SL (t • ContinuousLinearMap.id ℝ Cf)) x
  simp only [Ki,k,dd,d.fderiv];sc;simp;/-> x✝³ : Fin 19;  x✝² : x✝³ ∈ univ;  x✝¹ : Fin 3;  x✝ : x✝¹ ∈ univ  ⊢ (b (t • x) * (fderiv ℝ Ps x) (Pi.single x✝³ (ek x✝¹)) + Ps x * (t * (fderiv ℝ b (t • x)) (Pi.single x✝³ (ek x✝¹)))) ^ 2 = (b (t • x) * (fderiv ℝ Ps x) (Pi.single x✝³ (ek x✝¹)) + t * (fderiv ℝ b (t • x)) (Pi.single x✝³ (ek x✝¹)) * Ps x) ^ 2 -/ ring
 obtain ⟨v,l,K⟩ := PK F
 --> v : ℝ;  l : v ≤ kin;  K : Has (Ki Ps) (19 * v)
 let V := fun x => (Re x-At x+78/3.747)*Ps x^2
 have H := (((PR F).sub (PA F)).add ((Pn F).mul (78/3.747))).to (g:=V) (fun x => by unfold V;ring) rfl
 --> H : Has V (171 * rep - 19 * (13 * att 1.183 + 6 * att (-2.564)) + 78 / 3.747 * 1)
 have e (t) : particles.energy (f t)=∫ x,k t x+b (t•x)^2*V x := by rw [en];congr 1;funext x;rw [ke];unfold f V;/-> x : Cf  ⊢ k t x + (Re x - At x + 78 / 3.747) * (b (t • x) * Ps x) ^ 2 = k t x + b (t • x) ^ 2 * ((Re x - At x + 78 / 3.747) * Ps x ^ 2) -/ ring
 have N : ContinuousAt (fun t => ∫ x,f t x^2) 0 := by
  refine continuousAt_of_dominated (.of_forall fun t => Continuous.aestronglyMeasurable (by fun_prop)) (.of_forall fun t => .of_forall fun x => ?_) ((Pn F).mul (B^2)).i (.of_forall fun x => by fun_prop)
  --> t : ℝ;  x : Cf  ⊢ ‖f t x ^ 2‖ ≤ B ^ 2 * Ps x ^ 2
  rw [norm_of_nonneg (sq_nonneg _),mul_pow];/-> ⊢ b (t • x) ^ 2 * Ps x ^ 2 ≤ B ^ 2 * Ps x ^ 2 -/ exact mul_le_mul_of_nonneg_right (B2 _) (sq_nonneg _)
 have E : ContinuousAt (fun t => particles.energy (f t)) 0 := by
  simp only [e]
  --> ⊢ ContinuousAt (fun t => ∫ (x : Cf), k t x + b (t • x) ^ 2 * V x) 0
  refine continuousAt_of_dominated (bound:=fun x => (2*B^2*Ki Ps x+(∑ i,∑ k,D i k^2)*Ps x^2)+B^2*‖V x‖) (.of_forall fun t => (Continuous.aestronglyMeasurable (by fun_prop)).add ((Continuous.aestronglyMeasurable (by fun_prop)).mul H.i.1)) ?_ (((K.mul _).add ((Pn F).mul _)).i.add (H.i.norm.const_mul _)) (.of_forall fun x => Continuous.continuousAt (by fun_prop))
  --> ⊢ ∀ᶠ (x : ℝ) in 𝓝 0, ∀ᵐ (a : Cf), ‖k x a + b (x • a) ^ 2 * V a‖ ≤ 2 * B ^ 2 * Ki Ps a + (∑ i, ∑ k, D i k ^ 2) * Ps a ^ 2 + B ^ 2 * ‖V a‖
  filter_upwards [Icc_mem_nhds (show (-1:ℝ)<0 by norm_num) one_pos] with t ht
  --> t : ℝ;  ht : t ∈ Set.Icc (-1) 1  ⊢ ∀ᵐ (a : Cf), ‖k t a + b (t • a) ^ 2 * V a‖ ≤ …
  refine .of_forall fun x => norm_add_le_of_le ?_ ?_
  --> x : Cf  ⊢ ‖k t x‖ ≤ 2 * B ^ 2 * Ki Ps x + (∑ i, ∑ k, D i k ^ 2) * Ps x ^ 2
  · rw [norm_of_nonneg (by unfold k;/-> ⊢ 0 ≤ ∑ i, ∑ k, (b (t • x) * dd Ps i k x + t * dd b i k (t • x) * Ps x) ^ 2 / 2 -/ positivity)]
    --> ⊢ k t x ≤ 2 * B ^ 2 * Ki Ps x + (∑ i, ∑ k, D i k ^ 2) * Ps x ^ 2
    simp only [k,Ki,mul_sum,sum_mul,←sum_add_distrib]
    --> ⊢ ∑ i, ∑ k, (b (t • x) * dd Ps i k x + t * dd b i k (t • x) * Ps x) ^ 2 / 2 ≤ ∑ x_1, ∑ x_2, (2 * B ^ 2 * (dd Ps x_1 x_2 x ^ 2 / 2) + D x_1 x_2 ^ 2 * Ps x ^ 2)
    refine sum_le_sum fun i _ => sum_le_sum fun j _ => ?_
    --> i : Fin 19;  x✝¹ : i ∈ univ;  j : Fin 3;  x✝ : j ∈ univ
    --> ⊢ (b (t • x) * dd Ps i j x + t * dd b i j (t • x) * Ps x) ^ 2 / 2 ≤ 2 * B ^ 2 * (dd Ps i j x ^ 2 / 2) + D i j ^ 2 * Ps x ^ 2
    have : (t*dd b i j (t•x))^2 ≤ D i j^2 := by
     simpa only [norm_eq_abs,sq_abs,one_mul] using pow_le_pow_left₀ (norm_nonneg _) (norm_mul_le_of_le (show ‖t‖ ≤ 1 from abs_le.2 ht) (hD i j (t•x))) 2
    linarith [mul_le_mul_of_nonneg_right this (sq_nonneg (Ps x)),mul_le_mul_of_nonneg_right (B2 (t•x)) (sq_nonneg (dd Ps i j x)),sq_nonneg (b (t•x)*dd Ps i j x-t*dd b i j (t•x)*Ps x)]
  --> x : Cf  ⊢ ‖b (t • x) ^ 2 * V x‖ ≤ B ^ 2 * ‖V x‖
  · exact norm_mul_le_of_le (by simpa using B2 _) le_rfl
 have n : ∫ x,f 0 x^2=1 := by simpa [f,o] using (Pn F).e
 have z : particles.energy (f 0)=∫ x,Ki Ps x+V x := by simp [e,k,o,Ki]
 have w : particles.energy (f 0)/(∫ x,f 0 x^2)< -622.0146 := by rw [n,z,(K.add H).e];/-> ⊢ (19 * v + (171 * rep - 19 * (13 * att 1.183 + 6 * att (-2.564)) + 78 / 3.747 * 1)) / 1 < -622.0146 -/ linarith only [l,F.2.2.2.2.2.2.2.2.2.1]
 obtain ⟨t,p,q⟩ := ((N.tendsto.eventually_const_lt (u:=0) (by simp [n])).and ((E.tendsto.div N.tendsto (by simp [n])).eventually_lt_const w) |>.filter_mono (nhdsWithin_le_nhds (s:=Set.Ioi 0)) |>.and self_mem_nhdsWithin).exists
 --> t : ℝ
 --> p : 0 < ∫ (x : Cf), f t x ^ 2 ∧ ((fun t => particles.energy (f t)) / fun t => ∫ (x : Cf), f t x ^ 2) t < -622.0146
 --> q : 0 < t
 have r := vari F (f:=f t) (by fun_prop) (s.comp_smul (ne_of_gt q)).mul_right (fun i j x => congrArg₂ (·*·) (y i j (t•x)) (Equiv.prod_comp _ fun i => orb (x i))) p.1
 --> r : Claim (-776.880) ∧ quantity ≤ particles.energy (f t) / ∫ (x : Cf), f t x ^ 2
 exact ⟨r.1,not_le.2 (r.2.trans_lt p.2)⟩
end
theorem main : Facts → Claim (-776.880) ∧ ¬Claim (-622.0146) :=
 fin
```
